# One positive pion, two negative kaons and one triton: energy: bounds proved in Lean

## Problem

I want rigorous lower and upper bounds on the ground-state energy of one positive pion, two negative kaons and one triton, in hartree. The Hamiltonian is the nonrelativistic Coulomb one for point charges, with no other interaction. All the particles move, and the Lean file below gives their masses in electron masses. Each negative kaon is a boson of spin 0.

## Result

The exact value is between -539.214337536534 and -539.214194124371. The bounds differ by 2.7e-7 of the size of the lower one.

## The claim in Lean 4

```lean
import Mathlib

open MeasureTheory

abbrev Space := EuclideanSpace ℝ (Fin 3)

/-- `N` quantum particles: their masses, their potential energy, and a condition on their wave function. -/
structure Particles (N : ℕ) where
  mass : Fin N → ℝ
  potential : (Fin N → Space) → ℝ
  Allowed : ((Fin N → Space) → ℝ) → Prop

def Particles.IsState {N : ℕ} (S : Particles N) (ψ : (Fin N → Space) → ℝ) : Prop :=
  ContDiff ℝ (⊤ : ℕ∞) ψ ∧ HasCompactSupport ψ ∧ S.Allowed ψ ∧ ∫ x, ψ x ^ 2 = 1

noncomputable def kinetic {N : ℕ} (mass : Fin N → ℝ) (ψ : (Fin N → Space) → ℝ)
    (x : Fin N → Space) : ℝ :=
  ∑ i, ∑ k, fderiv ℝ ψ x (Pi.single i (EuclideanSpace.single k 1)) ^ 2 / (2 * mass i)

noncomputable def Particles.energy {N : ℕ} (S : Particles N) (ψ : (Fin N → Space) → ℝ) : ℝ :=
  ∫ x, (kinetic S.mass ψ x + S.potential x * ψ x ^ 2)

noncomputable def Particles.groundEnergy {N : ℕ} (S : Particles N) : ℝ :=
  sInf (S.energy '' {ψ | S.IsState ψ})

/-- The Pauli principle for electrons, of which the first `up` have spin up and the rest spin down. -/
def Pauli {N : ℕ} (up : ℕ) (ψ : (Fin N → Space) → ℝ) : Prop :=
  ∀ i j : Fin N, i ≠ j → (i.val < up ↔ j.val < up) → ∀ x, ψ (x ∘ Equiv.swap i j) = -ψ x

/-- The Coulomb energy of electrons at `x`, among nuclei given as (charge, position). -/
noncomputable def coulomb {N : ℕ} (nuclei : List (ℝ × Space)) (x : Fin N → Space) : ℝ :=
  ∑ i, ((∑ j ∈ Finset.Iio i, 1 / ‖x i - x j‖) - (nuclei.map fun n => n.1 / ‖x i - n.2‖).sum)

/-- The Coulomb repulsion of the nuclei, with each pair counted once. -/
noncomputable def nuclearRepulsion : List (ℝ × Space) → ℝ
  | [] => 0
  | n :: rest => (rest.map fun m => n.1 * m.1 / ‖n.2 - m.2‖).sum + nuclearRepulsion rest

/-- `N` electrons, `up` of them with spin up, among fixed nuclei. -/
noncomputable def molecule (N up : ℕ) (nuclei : List (ℝ × Space)) : Particles N where
  mass _ := 1
  potential x := coulomb nuclei x + nuclearRepulsion nuclei
  Allowed := Pauli up

/-- The same particles, with a further condition on their wave function. -/
def Particles.restrict {N : ℕ} (S : Particles N) (P : ((Fin N → Space) → ℝ) → Prop) : Particles N :=
  { S with Allowed := fun ψ => S.Allowed ψ ∧ P ψ }

/-- The same particles, with `V` added to their potential energy. -/
def Particles.perturb {N : ℕ} (S : Particles N) (V : (Fin N → Space) → ℝ) : Particles N :=
  { S with potential := fun x => S.potential x + V x }

/-- The energy levels, by the min-max principle. They are counted from 0, with multiplicity. -/
noncomputable def Particles.level {N : ℕ} (S : Particles N) (k : ℕ) : ℝ :=
  sInf {E | ∃ ψ : Fin (k + 1) → (Fin N → Space) → ℝ, ∀ c : Fin (k + 1) → ℝ, ∑ a, c a ^ 2 = 1 →
    S.IsState (∑ a, c a • ψ a) ∧ S.energy (∑ a, c a • ψ a) ≤ E}

noncomputable def mean {N : ℕ} (f ψ : (Fin N → Space) → ℝ) : ℝ :=
  ∫ x, f x * ψ x ^ 2

/-- The value of `A` in the ground state, or its least value if there are several: the lower limit of
`A ψ` as the energy of `ψ` tends to the lowest. -/
noncomputable def Particles.groundValue {N : ℕ} (S : Particles N) (A : ((Fin N → Space) → ℝ) → ℝ) : ℝ :=
  sSup {a | ∃ ε > 0, ∀ ψ, S.IsState ψ → S.energy ψ ≤ S.groundEnergy + ε → a ≤ A ψ}

/-- Moving point charges, among any fixed nuclei. Particles with the same label are identical and have
the same spin projection. They are bosons if that label is in `bosons`, and otherwise fermions. -/
noncomputable def moving (N : ℕ) (mass charge : Fin N → ℝ) (label : Fin N → ℕ) (bosons : List ℕ)
    (fixed : List (ℝ × Space)) : Particles N where
  mass := mass
  potential x := (∑ i, ((∑ j ∈ Finset.Iio i, charge i * charge j / ‖x i - x j‖) +
    (fixed.map fun n => charge i * n.1 / ‖x i - n.2‖).sum)) + nuclearRepulsion fixed
  Allowed ψ := ∀ i j, i ≠ j → label i = label j →
    ∀ x, ψ (x ∘ Equiv.swap i j) = if label i ∈ bosons then ψ x else -ψ x

noncomputable def particles : Particles 4 :=
  moving 4
    (mass := ![273.132, 966.1, 966.1, 5496.92154])
    (charge := ![1, -1, -1, 1])
    (label := ![0, 1, 1, 2])
    (bosons := [1]) (fixed := [])

noncomputable def quantity : ℝ :=
  particles.groundEnergy

def Claim (bound : ℝ) : Prop :=
  bound ≤ quantity
```

## Numerical facts

These assertions were checked in ball arithmetic. The proof assumes them, as the proposition `Facts` about exact real numbers, with their definitions in the namespace `Numerics`. A body of `...` stands for an array in the certificate.

```python
bits = 128
def EX(i: Nat, k: Nat) -> Nat: ...
def CB(k: Nat, s: Nat) -> Nat: ...
def PM(a: Nat, c: Nat, k: Nat) -> Nat: ...
def PI(a: Nat, c: Nat, k: Nat) -> Nat: ...
def ID(j: Nat, t: Nat) -> Nat: ...
def BN(r: Nat, j: Nat) -> Nat: ...
def TA0(n: Nat) -> Nat: ...
def TC0(n: Nat) -> Nat: ...
def RT(n: Nat) -> Nat: ...
def ROOT(d: Nat, c: Nat) -> Nat: ...
def OFF(d: Nat, c: Nat) -> Nat: ...
def FD(i: Nat) -> Nat: ...
def Z(a: Nat, j: Nat) -> Real: ...
def qc(u: Nat, v: Nat) -> Real: ...
def om(t: Nat, a: Nat, b: Nat, u: Nat, v: Nat) -> Real: ...
def rho() -> Real: ...
def M(d: Nat) -> Nat:
    return CB(5, d + 1)
def rk(m0: Nat, m1: Nat, m2: Nat, m3: Nat, m4: Nat, m5: Nat) -> Nat:
    return CB(0, m0) + CB(1, m0 + m1) + CB(2, m0 + m1 + m2) + CB(3, m0 + m1 + m2 + m3) + CB(4, m0 + m1 + m2 + m3 + m4) + CB(5, m0 + m1 + m2 + m3 + m4 + m5)
def ex(d: Nat, i: Nat, k: Nat) -> Nat:
    return EX(i, k) if k < 6 else d - EX(i, 6)
assert all(sum(ex(d, i, k) for k in range(7)) == d and rk(ex(d, i, 0), ex(d, i, 1), ex(d, i, 2), ex(d, i, 3), ex(d, i, 4), ex(d, i, 5)) == i for d in range(21) for i in range(M(d)))
assert all(rk(m0, m1, m2, m3, m4, m5) < M(d) and ex(d, rk(m0, m1, m2, m3, m4, m5), 0) == m0 and ex(d, rk(m0, m1, m2, m3, m4, m5), 1) == m1 and ex(d, rk(m0, m1, m2, m3, m4, m5), 2) == m2 and ex(d, rk(m0, m1, m2, m3, m4, m5), 3) == m3 and ex(d, rk(m0, m1, m2, m3, m4, m5), 4) == m4 and ex(d, rk(m0, m1, m2, m3, m4, m5), 5) == m5 and ex(d, rk(m0, m1, m2, m3, m4, m5), 6) == d - m0 - m1 - m2 - m3 - m4 - m5 for d in range(21) for m0 in range(d + 1) for m1 in range(d + 1 - m0) for m2 in range(d + 1 - m0 - m1) for m3 in range(d + 1 - m0 - m1 - m2) for m4 in range(d + 1 - m0 - m1 - m2 - m3) for m5 in range(d + 1 - m0 - m1 - m2 - m3 - m4))
@table(7, 7, M(20))
def PS(a: Nat, c: Nat, i: Nat) -> Nat:
    return rk(ex(20, i, PM(a, c, 0)), ex(20, i, PM(a, c, 1)), ex(20, i, PM(a, c, 2)), ex(20, i, PM(a, c, 3)), ex(20, i, PM(a, c, 4)), ex(20, i, PM(a, c, 5)))
@table(7, 7, M(20))
def LN(a: Nat, c: Nat, i: Nat) -> Nat:
    return rk(ex(20, i, PI(a, c, 0)), ex(20, i, PI(a, c, 1)), ex(20, i, PI(a, c, 2)), ex(20, i, PI(a, c, 3)), ex(20, i, PI(a, c, 4)), ex(20, i, PI(a, c, 5)))
def ix0(d: Nat, a: Nat, c: Nat, i: Nat, j: Nat) -> Nat:
    return rk((ex(d, i, 0) - j if 0 == a else ex(d, i, 0) + j if 0 == c else ex(d, i, 0)), (ex(d, i, 1) - j if 1 == a else ex(d, i, 1) + j if 1 == c else ex(d, i, 1)), (ex(d, i, 2) - j if 2 == a else ex(d, i, 2) + j if 2 == c else ex(d, i, 2)), (ex(d, i, 3) - j if 3 == a else ex(d, i, 3) + j if 3 == c else ex(d, i, 3)), (ex(d, i, 4) - j if 4 == a else ex(d, i, 4) + j if 4 == c else ex(d, i, 4)), (ex(d, i, 5) - j if 5 == a else ex(d, i, 5) + j if 5 == c else ex(d, i, 5)))
def L2(d: Nat, a: Nat, c: Nat, i: Nat) -> Nat:
    return LN(a, c, i) if d == 20 else i
def ix(d: Nat, a: Nat, c: Nat, i: Nat, j: Nat) -> Nat:
    return L2(d, a, c, PS(a, c, i) + j if d == 20 else ix0(d, a, c, i, j))
assert all(a == c or all(ix(d, a, c, i, j) == ix0(d, a, c, i, j) for i in range(M(d)) for j in range(ex(d, i, a) + 1)) for d in range(21) for a in range(7) for c in range(7))
assert all(real(BN(r, j)) * 2.0 ** r == 1048576 * choose(r, j) for r in range(21) for j in range(r + 1))
OO = 9223372036854775808
def TA(n: Nat) -> Nat:
    return TA0(n) % 7
def TC(n: Nat) -> Nat:
    return TC0(n) % 7
def tree(d: Nat, o: Nat, n0: Nat, j0: Nat) -> Nat:
    def f0(i: Nat) -> Nat:
        return FD(o + i)
    def h0(a0: Nat, c0: Nat, n1: Nat, j1: Nat) -> Nat:
        @table(M(d))
        def gg0(i: Nat) -> Nat:
            return f0(L2(d, a0, c0, i))
        @table(M(d))
        def f1(i: Nat) -> Nat:
            ee = ex(d, i, a0)
            pp = PS(a0, c0, i)
            return sum(BN(ee, u) * (gg0(pp + u if d == 20 else ix0(d, a0, c0, i, u)) // 1048576) for u in range(ee + 1)) + sum(BN(ee, u) * (gg0(pp + u if d == 20 else ix0(d, a0, c0, i, u)) % 1048576) for u in range(ee + 1)) // 1048576
        def h1(a1: Nat, c1: Nat, n2: Nat, j2: Nat) -> Nat:
            @table(M(d))
            def gg1(i: Nat) -> Nat:
                return f1(L2(d, a1, c1, i))
            @table(M(d))
            def f2(i: Nat) -> Nat:
                ee = ex(d, i, a1)
                pp = PS(a1, c1, i)
                return sum(BN(ee, u) * (gg1(pp + u if d == 20 else ix0(d, a1, c1, i, u)) // 1048576) for u in range(ee + 1)) + sum(BN(ee, u) * (gg1(pp + u if d == 20 else ix0(d, a1, c1, i, u)) % 1048576) for u in range(ee + 1)) // 1048576
            def h2(a2: Nat, c2: Nat, n3: Nat, j3: Nat) -> Nat:
                @table(M(d))
                def gg2(i: Nat) -> Nat:
                    return f2(L2(d, a2, c2, i))
                @table(M(d))
                def f3(i: Nat) -> Nat:
                    ee = ex(d, i, a2)
                    pp = PS(a2, c2, i)
                    return sum(BN(ee, u) * (gg2(pp + u if d == 20 else ix0(d, a2, c2, i, u)) // 1048576) for u in range(ee + 1)) + sum(BN(ee, u) * (gg2(pp + u if d == 20 else ix0(d, a2, c2, i, u)) % 1048576) for u in range(ee + 1)) // 1048576
                def h3(a3: Nat, c3: Nat, n4: Nat, j4: Nat) -> Nat:
                    @table(M(d))
                    def gg3(i: Nat) -> Nat:
                        … (338 more lines like those above)
                                                                                                                                                                            return sum(BN(ee, u) * (gg40(pp + u if d == 20 else ix0(d, a40, c40, i, u)) // 1048576) for u in range(ee + 1)) + sum(BN(ee, u) * (gg40(pp + u if d == 20 else ix0(d, a40, c40, i, u)) % 1048576) for u in range(ee + 1)) // 1048576
                                                                                                                                                                        return 1
                                                                                                                                                                    return sum(OO - f40(i) for i in range(M(d))) if TA(n40) == TC(n40) else sum(h40(TA(n40) if s == 0 else TC(n40), TC(n40) if s == 0 else TA(n40), n40 + 1 if s == 0 else RT(n40), (j40 - 1) // 2) if j40 == 0 or (j40 - 1) % 2 == s else 0 for s in range(2))
                                                                                                                                                                return sum(OO - f39(i) for i in range(M(d))) if TA(n39) == TC(n39) else sum(h39(TA(n39) if s == 0 else TC(n39), TC(n39) if s == 0 else TA(n39), n39 + 1 if s == 0 else RT(n39), (j39 - 1) // 2) if j39 == 0 or (j39 - 1) % 2 == s else 0 for s in range(2))
                                                                                                                                                            return sum(OO - f38(i) for i in range(M(d))) if TA(n38) == TC(n38) else sum(h38(TA(n38) if s == 0 else TC(n38), TC(n38) if s == 0 else TA(n38), n38 + 1 if s == 0 else RT(n38), (j38 - 1) // 2) if j38 == 0 or (j38 - 1) % 2 == s else 0 for s in range(2))
                                                                                                                                                        return sum(OO - f37(i) for i in range(M(d))) if TA(n37) == TC(n37) else sum(h37(TA(n37) if s == 0 else TC(n37), TC(n37) if s == 0 else TA(n37), n37 + 1 if s == 0 else RT(n37), (j37 - 1) // 2) if j37 == 0 or (j37 - 1) % 2 == s else 0 for s in range(2))
                                                                                                                                                    return sum(OO - f36(i) for i in range(M(d))) if TA(n36) == TC(n36) else sum(h36(TA(n36) if s == 0 else TC(n36), TC(n36) if s == 0 else TA(n36), n36 + 1 if s == 0 else RT(n36), (j36 - 1) // 2) if j36 == 0 or (j36 - 1) % 2 == s else 0 for s in range(2))
                                                                                                                                                return sum(OO - f35(i) for i in range(M(d))) if TA(n35) == TC(n35) else sum(h35(TA(n35) if s == 0 else TC(n35), TC(n35) if s == 0 else TA(n35), n35 + 1 if s == 0 else RT(n35), (j35 - 1) // 2) if j35 == 0 or (j35 - 1) % 2 == s else 0 for s in range(2))
                                                                                                                                            … (34 more lines like those above)
    return sum(OO - f0(i) for i in range(M(d))) if TA(n0) == TC(n0) else sum(h0(TA(n0) if s == 0 else TC(n0), TC(n0) if s == 0 else TA(n0), n0 + 1 if s == 0 else RT(n0), (j0 - 1) // 2) if j0 == 0 or (j0 - 1) % 2 == s else 0 for s in range(2))

@table(7, 3)
def W(a: Nat, j: Nat) -> Real:
    return ((1.0 if j == 0 else 0.0 if j == 1 else 0.0) if a == 0 else (0.0 if j == 0 else 1.0 if j == 1 else 0.0) if a == 1 else (0.0 if j == 0 else 0.0 if j == 1 else 1.0) if a == 2 else (1.0 if j == 0 else -1.0 if j == 1 else 0.0) if a == 3 else (1.0 if j == 0 else 0.0 if j == 1 else -1.0) if a == 4 else (0.0 if j == 0 else 1.0 if j == 1 else -1.0))
def DV(i: Nat, j: Nat) -> Real:
    return -1.0 if i == 3 else 1.0 if i == j else 0.0
def ch(a: Nat) -> Real:
    return (1.0 if a == 0 else -1.0 if a == 1 else -1.0 if a == 2 else -1.0 if a == 3 else -1.0 if a == 4 else 1.0)
def mm(i: Nat) -> Real:
    return 0.5 / (273.132 if i == 0 else 966.1 if i == 1 else 966.1 if i == 2 else 5496.92154)
def ka(i: Nat) -> Real:
    return 821.69 * mm(i)
def sa(i: Nat) -> Real:
    return (1.504 if i == 0 else 0.27 if i == 1 else 0.27 if i == 2 else 0.029)
def hh(a: Nat) -> Real:
    return 0.0365 / (1/1.504 + 2/0.27 + 1/0.029) / (1.504*0.029 if a == 0 else 0.27*0.029 if a == 1 else 0.27*0.029 if a == 2 else 1.504*0.27 if a == 3 else 1.504*0.27 if a == 4 else 0.27*0.27)
@table(6, 6)
def kab(a: Nat, b: Nat) -> Real:
    return sum(ka(i) * (sum(W(a, j) * DV(i, j) for j in range(3)) * sum(W(b, j) * DV(i, j) for j in range(3))) for i in range(4))
@table(6, 6)
def sab(a: Nat, b: Nat) -> Real:
    return sum(sa(i) * (sum(W(a, j) * DV(i, j) for j in range(3)) * sum(W(b, j) * DV(i, j) for j in range(3))) for i in range(4))
def dl(a: Nat, b: Nat) -> Real:
    return 1 if a == b else 0
def q2(a: Nat, b: Nat) -> Real:
    return qc(a, b) + qc(b, a)
@table(6)
def h2x(a: Nat) -> Real:
    return 2 * hh(a)
def two() -> Real:
    return 2
def om2() -> Real:
    return 0.292
def dlt() -> Real:
    return 1 / 1024
def gw(a: Nat, b: Nat, i: Nat, j: Nat) -> Real:
    return (W(a, i) * W(b, j) + W(a, j) * W(b, i)) / 2
@table(6, 6, 6)
def gam(a: Nat, b: Nat, u: Nat) -> Real:
    return gw(a, b, u, 0) + gw(a, b, u, 1) + gw(a, b, u, 2) if u < 3 else -gw(a, b, u // 5, u // 2)
def RC(c: Nat, a: Nat, k: Nat) -> Nat:
    return (16 if k == 0 else 8 if k < 6 else 1) * ((283340375004473 if c == 0 else 282794914159913 if c == 1 else 282786391854377) // 2 ** (7 * a + k) % 2)
@table(3, 7, 7)
def pr(c: Nat, a: Nat, i: Nat) -> Real:
    return sum(real(RC(c, min(a, 6), k)) * real(ex(1, i, k)) for k in range(7))
def p1(c: Nat, u: Nat, v: Nat, i: Nat) -> Real:
    return sum(pr(c, u, rk(ex(2, i, 0) - ex(1, w, 0), ex(2, i, 1) - ex(1, w, 1), ex(2, i, 2) - ex(1, w, 2), ex(2, i, 3) - ex(1, w, 3), ex(2, i, 4) - ex(1, w, 4), ex(2, i, 5) - ex(1, w, 5))) * pr(c, v, w) if ex(1, w, 0) <= ex(2, i, 0) and ex(1, w, 1) <= ex(2, i, 1) and ex(1, w, 2) <= ex(2, i, 2) and ex(1, w, 3) <= ex(2, i, 3) and ex(1, w, 4) <= ex(2, i, 4) and ex(1, w, 5) <= ex(2, i, 5) and ex(1, w, 6) <= ex(2, i, 6) else 0 for w in range(M(1)))
@table(3, 7, 7, M(2))
def prr(c: Nat, u: Nat, v: Nat, i: Nat) -> Real:
    return p1(c, u, v, i)
def p3(c: Nat, i: Nat) -> Real:
    return sum(prr(c, 6, 6, rk(ex(4, i, 0) - ex(2, w, 0), ex(4, i, 1) - ex(2, w, 1), ex(4, i, 2) - ex(2, w, 2), ex(4, i, 3) - ex(2, w, 3), ex(4, i, 4) - ex(2, w, 4), ex(4, i, 5) - ex(2, w, 5))) * prr(c, 6, 6, w) if ex(2, w, 0) <= ex(4, i, 0) and ex(2, w, 1) <= ex(4, i, 1) and ex(2, w, 2) <= ex(4, i, 2) and ex(2, w, 3) <= ex(4, i, 3) and ex(2, w, 4) <= ex(4, i, 4) and ex(2, w, 5) <= ex(4, i, 5) and ex(2, w, 6) <= ex(4, i, 6) else 0 for w in range(M(2)))
@table(3, M(4))
def p4(c: Nat, i: Nat) -> Real:
    return p3(c, i)
@table(3, 462, M(1))
def pm0(c: Nat, j: Nat, i: Nat) -> Real:
    return pr(c, ID(j, 0), i)
@table(3, 462, 6, M(1))
def pd0(c: Nat, j: Nat, b: Nat, i: Nat) -> Real:
    return (dl(ID(j, 0), b) * pr(c, 6, i))
def p7(c: Nat, j: Nat, i: Nat) -> Real:
    return sum(pm0(c, j, rk(ex(2, i, 0) - ex(1, w, 0), ex(2, i, 1) - ex(1, w, 1), ex(2, i, 2) - ex(1, w, 2), ex(2, i, 3) - ex(1, w, 3), ex(2, i, 4) - ex(1, w, 4), ex(2, i, 5) - ex(1, w, 5))) * pr(c, ID(j, 1), w) if ex(1, w, 0) <= ex(2, i, 0) and ex(1, w, 1) <= ex(2, i, 1) and ex(1, w, 2) <= ex(2, i, 2) and ex(1, w, 3) <= ex(2, i, 3) and ex(1, w, 4) <= ex(2, i, 4) and ex(1, w, 5) <= ex(2, i, 5) and ex(1, w, 6) <= ex(2, i, 6) else 0 for w in range(M(1)))
@table(3, 462, M(2))
def pm1(c: Nat, j: Nat, i: Nat) -> Real:
    return p7(c, j, i)
def p9(c: Nat, b: Nat, j: Nat, i: Nat) -> Real:
    return sum(pd0(c, j, b, rk(ex(2, i, 0) - ex(1, w, 0), ex(2, i, 1) - ex(1, w, 1), ex(2, i, 2) - ex(1, w, 2), ex(2, i, 3) - ex(1, w, 3), ex(2, i, 4) - ex(1, w, 4), ex(2, i, 5) - ex(1, w, 5))) * pr(c, ID(j, 1), w) if ex(1, w, 0) <= ex(2, i, 0) and ex(1, w, 1) <= ex(2, i, 1) and ex(1, w, 2) <= ex(2, i, 2) and ex(1, w, 3) <= ex(2, i, 3) and ex(1, w, 4) <= ex(2, i, 4) and ex(1, w, 5) <= ex(2, i, 5) and ex(1, w, 6) <= ex(2, i, 6) else 0 for w in range(M(1)))
@table(3, 6, 462, M(1))
def p10(c: Nat, b: Nat, j: Nat, i: Nat) -> Real:
    return (dl(ID(j, 1), b) * pr(c, 6, i))
def p11(c: Nat, b: Nat, j: Nat, i: Nat) -> Real:
    return sum(pm0(c, j, rk(ex(2, i, 0) - ex(1, w, 0), ex(2, i, 1) - ex(1, w, 1), ex(2, i, 2) - ex(1, w, 2), ex(2, i, 3) - ex(1, w, 3), ex(2, i, 4) - ex(1, w, 4), ex(2, i, 5) - ex(1, w, 5))) * p10(c, b, j, w) if ex(1, w, 0) <= ex(2, i, 0) and ex(1, w, 1) <= ex(2, i, 1) and ex(1, w, 2) <= ex(2, i, 2) and ex(1, w, 3) <= ex(2, i, 3) and ex(1, w, 4) <= ex(2, i, 4) and ex(1, w, 5) <= ex(2, i, 5) and ex(1, w, 6) <= ex(2, i, 6) else 0 for w in range(M(1)))
@table(3, 462, 6, M(2))
def pd1(c: Nat, j: Nat, b: Nat, i: Nat) -> Real:
    return (p9(c, b, j, i) + p11(c, b, j, i))
# Left out here: 45 repetitive lines, which define p13, pm2, p15, p16, p17, pd2, p19, pm3, p21, p22, p23, pd3 and more.

@table(3, 7, M(5))
def pN(c: Nat, e: Nat, i: Nat) -> Real:
    return sum((Z(e, j) * pm4(c, j, i)) for j in range(462))
@table(3, 7, 6, M(5))
def pdN(c: Nat, e: Nat, b: Nat, i: Nat) -> Real:
    return sum((Z(e, j) * pd4(c, j, b, i)) for j in range(462))
@table(3, M(2))
def pq(c: Nat, i: Nat) -> Real:
    return sum(sum((qc(u, v) * prr(c, u, v, i)) for v in range(7)) for u in range(7))
@table(3, 6, M(1))
def pq1(c: Nat, a: Nat, i: Nat) -> Real:
    return sum((q2(a, v) * pr(c, v, i)) for v in range(7))
def p35(c: Nat, i: Nat) -> Real:
    return sum(pq(c, rk(ex(4, i, 0) - ex(2, w, 0), ex(4, i, 1) - ex(2, w, 1), ex(4, i, 2) - ex(2, w, 2), ex(4, i, 3) - ex(2, w, 3), ex(4, i, 4) - ex(2, w, 4), ex(4, i, 5) - ex(2, w, 5))) * pq(c, w) if ex(2, w, 0) <= ex(4, i, 0) and ex(2, w, 1) <= ex(4, i, 1) and ex(2, w, 2) <= ex(4, i, 2) and ex(2, w, 3) <= ex(4, i, 3) and ex(2, w, 4) <= ex(4, i, 4) and ex(2, w, 5) <= ex(4, i, 5) and ex(2, w, 6) <= ex(4, i, 6) else 0 for w in range(M(2)))
@table(3, M(4))
def p36(c: Nat, i: Nat) -> Real:
    return p35(c, i)
def p37(c: Nat, i: Nat) -> Real:
    return sum(pN(c, 6, rk(ex(10, i, 0) - ex(5, w, 0), ex(10, i, 1) - ex(5, w, 1), ex(10, i, 2) - ex(5, w, 2), ex(10, i, 3) - ex(5, w, 3), ex(10, i, 4) - ex(5, w, 4), ex(10, i, 5) - ex(5, w, 5))) * pN(c, 6, w) if ex(5, w, 0) <= ex(10, i, 0) and ex(5, w, 1) <= ex(10, i, 1) and ex(5, w, 2) <= ex(10, i, 2) and ex(5, w, 3) <= ex(10, i, 3) and ex(5, w, 4) <= ex(10, i, 4) and ex(5, w, 5) <= ex(10, i, 5) and ex(5, w, 6) <= ex(10, i, 6) else 0 for w in range(M(5)))
@table(3, M(10))
def p38(c: Nat, i: Nat) -> Real:
    return p37(c, i)
def p39(c: Nat, a: Nat, i: Nat) -> Real:
    return sum(pN(c, a, rk(ex(10, i, 0) - ex(5, w, 0), ex(10, i, 1) - ex(5, w, 1), ex(10, i, 2) - ex(5, w, 2), ex(10, i, 3) - ex(5, w, 3), ex(10, i, 4) - ex(5, w, 4), ex(10, i, 5) - ex(5, w, 5))) * pN(c, 6, w) if ex(5, w, 0) <= ex(10, i, 0) and ex(5, w, 1) <= ex(10, i, 1) and ex(5, w, 2) <= ex(10, i, 2) and ex(5, w, 3) <= ex(10, i, 3) and ex(5, w, 4) <= ex(10, i, 4) and ex(5, w, 5) <= ex(10, i, 5) and ex(5, w, 6) <= ex(10, i, 6) else 0 for w in range(M(5)))
@table(3, 6, M(10))
def p40(c: Nat, a: Nat, i: Nat) -> Real:
    return p39(c, a, i)
@table(3, 3, 7, 6, M(2))
def pOm(c: Nat, t: Nat, e: Nat, b: Nat, i: Nat) -> Real:
    return sum(sum((om(t, e, b, u, v) * prr(c, u, v, i)) for v in range(7)) for u in range(7))
@table(3, 6, 6, M(2))
def pGa(c: Nat, a: Nat, b: Nat, i: Nat) -> Real:
    return sum((gam(a, b, u) * prr(c, u, u, i)) for u in range(6))
def p43(c: Nat, i: Nat) -> Real:
    return sum(prr(c, 0, 1, rk(ex(4, i, 0) - ex(2, w, 0), ex(4, i, 1) - ex(2, w, 1), ex(4, i, 2) - ex(2, w, 2), ex(4, i, 3) - ex(2, w, 3), ex(4, i, 4) - ex(2, w, 4), ex(4, i, 5) - ex(2, w, 5))) * prr(c, 2, 3, w) if ex(2, w, 0) <= ex(4, i, 0) and ex(2, w, 1) <= ex(4, i, 1) and ex(2, w, 2) <= ex(4, i, 2) and ex(2, w, 3) <= ex(4, i, 3) and ex(2, w, 4) <= ex(4, i, 4) and ex(2, w, 5) <= ex(4, i, 5) and ex(2, w, 6) <= ex(4, i, 6) else 0 for w in range(M(2)))
@table(3, M(4))
def p44(c: Nat, i: Nat) -> Real:
    return p43(c, i)
def p45(c: Nat, i: Nat) -> Real:
    return sum(p44(c, rk(ex(6, i, 0) - ex(2, w, 0), ex(6, i, 1) - ex(2, w, 1), ex(6, i, 2) - ex(2, w, 2), ex(6, i, 3) - ex(2, w, 3), ex(6, i, 4) - ex(2, w, 4), ex(6, i, 5) - ex(2, w, 5))) * prr(c, 4, 5, w) if ex(2, w, 0) <= ex(6, i, 0) and ex(2, w, 1) <= ex(6, i, 1) and ex(2, w, 2) <= ex(6, i, 2) and ex(2, w, 3) <= ex(6, i, 3) and ex(2, w, 4) <= ex(6, i, 4) and ex(2, w, 5) <= ex(6, i, 5) and ex(2, w, 6) <= ex(6, i, 6) else 0 for w in range(M(2)))
@table(3, M(6))
def pPi(c: Nat, i: Nat) -> Real:
    return p45(c, i)
def p47(c: Nat, a: Nat, b: Nat, i: Nat) -> Real:
    return sum(pOm(c, 0, a, b, rk(ex(4, i, 0) - ex(2, w, 0), ex(4, i, 1) - ex(2, w, 1), ex(4, i, 2) - ex(2, w, 2), ex(4, i, 3) - ex(2, w, 3), ex(4, i, 4) - ex(2, w, 4), ex(4, i, 5) - ex(2, w, 5))) * pOm(c, 1, a, b, w) if ex(2, w, 0) <= ex(4, i, 0) and ex(2, w, 1) <= ex(4, i, 1) and ex(2, w, 2) <= ex(4, i, 2) and ex(2, w, 3) <= ex(4, i, 3) and ex(2, w, 4) <= ex(4, i, 4) and ex(2, w, 5) <= ex(4, i, 5) and ex(2, w, 6) <= ex(4, i, 6) else 0 for w in range(M(2)))
@table(3, 6, 6, M(4))
def p48(c: Nat, a: Nat, b: Nat, i: Nat) -> Real:
    return p47(c, a, b, i)
def p49(c: Nat, a: Nat, b: Nat, i: Nat) -> Real:
    return sum(p48(c, a, b, rk(ex(6, i, 0) - ex(2, w, 0), ex(6, i, 1) - ex(2, w, 1), ex(6, i, 2) - ex(2, w, 2), ex(6, i, 3) - ex(2, w, 3), ex(6, i, 4) - ex(2, w, 4), ex(6, i, 5) - ex(2, w, 5))) * pOm(c, 2, a, b, w) if ex(2, w, 0) <= ex(6, i, 0) and ex(2, w, 1) <= ex(6, i, 1) and ex(2, w, 2) <= ex(6, i, 2) and ex(2, w, 3) <= ex(6, i, 3) and ex(2, w, 4) <= ex(6, i, 4) and ex(2, w, 5) <= ex(6, i, 5) and ex(2, w, 6) <= ex(6, i, 6) else 0 for w in range(M(2)))
@table(3, 6, 6, M(6))
def p50(c: Nat, a: Nat, b: Nat, i: Nat) -> Real:
    return p49(c, a, b, i)
def p51(c: Nat, a: Nat, b: Nat, i: Nat) -> Real:
    return sum(p50(c, a, b, rk(ex(8, i, 0) - ex(2, w, 0), ex(8, i, 1) - ex(2, w, 1), ex(8, i, 2) - ex(2, w, 2), ex(8, i, 3) - ex(2, w, 3), ex(8, i, 4) - ex(2, w, 4), ex(8, i, 5) - ex(2, w, 5))) * prr(c, a, b, w) if ex(2, w, 0) <= ex(8, i, 0) and ex(2, w, 1) <= ex(8, i, 1) and ex(2, w, 2) <= ex(8, i, 2) and ex(2, w, 3) <= ex(8, i, 3) and ex(2, w, 4) <= ex(8, i, 4) and ex(2, w, 5) <= ex(8, i, 5) and ex(2, w, 6) <= ex(8, i, 6) else 0 for w in range(M(2)))
@table(3, 6, 6, M(8))
def pE1(c: Nat, a: Nat, b: Nat, i: Nat) -> Real:
    return p51(c, a, b, i)
def p53(c: Nat, a: Nat, b: Nat, i: Nat) -> Real:
    return sum(pPi(c, rk(ex(8, i, 0) - ex(2, w, 0), ex(8, i, 1) - ex(2, w, 1), ex(8, i, 2) - ex(2, w, 2), ex(8, i, 3) - ex(2, w, 3), ex(8, i, 4) - ex(2, w, 4), ex(8, i, 5) - ex(2, w, 5))) * pGa(c, a, b, w) if ex(2, w, 0) <= ex(8, i, 0) and ex(2, w, 1) <= ex(8, i, 1) and ex(2, w, 2) <= ex(8, i, 2) and ex(2, w, 3) <= ex(8, i, 3) and ex(2, w, 4) <= ex(8, i, 4) and ex(2, w, 5) <= ex(8, i, 5) and ex(2, w, 6) <= ex(8, i, 6) else 0 for w in range(M(2)))
@table(3, 6, 6, M(8))
def pE2(c: Nat, a: Nat, b: Nat, i: Nat) -> Real:
    return p53(c, a, b, i)
def p55(c: Nat, a: Nat, i: Nat) -> Real:
    return sum(pOm(c, 0, 6, a, rk(ex(4, i, 0) - ex(2, w, 0), ex(4, i, 1) - ex(2, w, 1), ex(4, i, 2) - ex(2, w, 2), ex(4, i, 3) - ex(2, w, 3), ex(4, i, 4) - ex(2, w, 4), ex(4, i, 5) - ex(2, w, 5))) * pOm(c, 1, 6, a, w) if ex(2, w, 0) <= ex(4, i, 0) and ex(2, w, 1) <= ex(4, i, 1) and ex(2, w, 2) <= ex(4, i, 2) and ex(2, w, 3) <= ex(4, i, 3) and ex(2, w, 4) <= ex(4, i, 4) and ex(2, w, 5) <= ex(4, i, 5) and ex(2, w, 6) <= ex(4, i, 6) else 0 for w in range(M(2)))
@table(3, 6, M(4))
def p56(c: Nat, a: Nat, i: Nat) -> Real:
    return p55(c, a, i)
def p57(c: Nat, a: Nat, i: Nat) -> Real:
    return sum(p56(c, a, rk(ex(6, i, 0) - ex(2, w, 0), ex(6, i, 1) - ex(2, w, 1), ex(6, i, 2) - ex(2, w, 2), ex(6, i, 3) - ex(2, w, 3), ex(6, i, 4) - ex(2, w, 4), ex(6, i, 5) - ex(2, w, 5))) * pOm(c, 2, 6, a, w) if ex(2, w, 0) <= ex(6, i, 0) and ex(2, w, 1) <= ex(6, i, 1) and ex(2, w, 2) <= ex(6, i, 2) and ex(2, w, 3) <= ex(6, i, 3) and ex(2, w, 4) <= ex(6, i, 4) and ex(2, w, 5) <= ex(6, i, 5) and ex(2, w, 6) <= ex(6, i, 6) else 0 for w in range(M(2)))
@table(3, 6, M(6))
def p58(c: Nat, a: Nat, i: Nat) -> Real:
    return p57(c, a, i)
def p59(c: Nat, a: Nat, i: Nat) -> Real:
    return sum(p58(c, a, rk(ex(7, i, 0) - ex(1, w, 0), ex(7, i, 1) - ex(1, w, 1), ex(7, i, 2) - ex(1, w, 2), ex(7, i, 3) - ex(1, w, 3), ex(7, i, 4) - ex(1, w, 4), ex(7, i, 5) - ex(1, w, 5))) * pr(c, a, w) if ex(1, w, 0) <= ex(7, i, 0) and ex(1, w, 1) <= ex(7, i, 1) and ex(1, w, 2) <= ex(7, i, 2) and ex(1, w, 3) <= ex(7, i, 3) and ex(1, w, 4) <= ex(7, i, 4) and ex(1, w, 5) <= ex(7, i, 5) and ex(1, w, 6) <= ex(7, i, 6) else 0 for w in range(M(1)))
@table(3, 6, M(7))
def pE3(c: Nat, a: Nat, i: Nat) -> Real:
    return p59(c, a, i)
def p61(c: Nat, i: Nat) -> Real:
    return sum(pPi(c, rk(ex(7, i, 0) - ex(1, w, 0), ex(7, i, 1) - ex(1, w, 1), ex(7, i, 2) - ex(1, w, 2), ex(7, i, 3) - ex(1, w, 3), ex(7, i, 4) - ex(1, w, 4), ex(7, i, 5) - ex(1, w, 5))) * pr(c, 6, w) if ex(1, w, 0) <= ex(7, i, 0) and ex(1, w, 1) <= ex(7, i, 1) and ex(1, w, 2) <= ex(7, i, 2) and ex(1, w, 3) <= ex(7, i, 3) and ex(1, w, 4) <= ex(7, i, 4) and ex(1, w, 5) <= ex(7, i, 5) and ex(1, w, 6) <= ex(7, i, 6) else 0 for w in range(M(1)))
@table(3, M(7))
def pE4(c: Nat, i: Nat) -> Real:
    return p61(c, i)
assert all(pE1(c, a, b, i) == pE2(c, a, b, i) for c in range(3) for a in range(6) for b in range(6) for i in range(M(8)))
assert all(pE3(c, a, i) == pE4(c, i) for c in range(3) for a in range(6) for i in range(M(7)))
def p63(c: Nat, a: Nat, b: Nat, i: Nat) -> Real:
    return sum(pdN(c, a, b, rk(ex(10, i, 0) - ex(5, w, 0), ex(10, i, 1) - ex(5, w, 1), ex(10, i, 2) - ex(5, w, 2), ex(10, i, 3) - ex(5, w, 3), ex(10, i, 4) - ex(5, w, 4), ex(10, i, 5) - ex(5, w, 5))) * pN(c, 6, w) if ex(5, w, 0) <= ex(10, i, 0) and ex(5, w, 1) <= ex(10, i, 1) and ex(5, w, 2) <= ex(10, i, 2) and ex(5, w, 3) <= ex(10, i, 3) and ex(5, w, 4) <= ex(10, i, 4) and ex(5, w, 5) <= ex(10, i, 5) and ex(5, w, 6) <= ex(10, i, 6) else 0 for w in range(M(5)))
@table(3, 6, M(5))
def p64(c: Nat, b: Nat, i: Nat) -> Real:
    return (pdN(c, 6, b, i) + pN(c, b, i))
def p65(c: Nat, a: Nat, b: Nat, i: Nat) -> Real:
    return sum(pN(c, a, rk(ex(10, i, 0) - ex(5, w, 0), ex(10, i, 1) - ex(5, w, 1), ex(10, i, 2) - ex(5, w, 2), ex(10, i, 3) - ex(5, w, 3), ex(10, i, 4) - ex(5, w, 4), ex(10, i, 5) - ex(5, w, 5))) * p64(c, b, w) if ex(5, w, 0) <= ex(10, i, 0) and ex(5, w, 1) <= ex(10, i, 1) and ex(5, w, 2) <= ex(10, i, 2) and ex(5, w, 3) <= ex(10, i, 3) and ex(5, w, 4) <= ex(10, i, 4) and ex(5, w, 5) <= ex(10, i, 5) and ex(5, w, 6) <= ex(10, i, 6) else 0 for w in range(M(5)))
@table(3, 6, 6, M(10))
def p66(c: Nat, a: Nat, b: Nat, i: Nat) -> Real:
    return (p63(c, a, b, i) - p65(c, a, b, i))
@table(3, 6, 6, M(4))
def p67(c: Nat, a: Nat, b: Nat, i: Nat) -> Real:
    return ((kab(a, b) * p36(c, i)) - (sab(a, b) * p4(c, i)))
def p68(c: Nat, a: Nat, b: Nat, i: Nat) -> Real:
    return sum(p66(c, a, b, rk(ex(14, i, 0) - ex(4, w, 0), ex(14, i, 1) - ex(4, w, 1), ex(14, i, 2) - ex(4, w, 2), ex(14, i, 3) - ex(4, w, 3), ex(14, i, 4) - ex(4, w, 4), ex(14, i, 5) - ex(4, w, 5))) * p67(c, a, b, w) if ex(4, w, 0) <= ex(14, i, 0) and ex(4, w, 1) <= ex(14, i, 1) and ex(4, w, 2) <= ex(14, i, 2) and ex(4, w, 3) <= ex(14, i, 3) and ex(4, w, 4) <= ex(14, i, 4) and ex(4, w, 5) <= ex(14, i, 5) and ex(4, w, 6) <= ex(14, i, 6) else 0 for w in range(M(4)))
def p69(c: Nat, b: Nat, i: Nat) -> Real:
    return sum(pq(c, rk(ex(3, i, 0) - ex(1, w, 0), ex(3, i, 1) - ex(1, w, 1), ex(3, i, 2) - ex(1, w, 2), ex(3, i, 3) - ex(1, w, 3), ex(3, i, 4) - ex(1, w, 4), ex(3, i, 5) - ex(1, w, 5))) * pq1(c, b, w) if ex(1, w, 0) <= ex(3, i, 0) and ex(1, w, 1) <= ex(3, i, 1) and ex(1, w, 2) <= ex(3, i, 2) and ex(1, w, 3) <= ex(3, i, 3) and ex(1, w, 4) <= ex(3, i, 4) and ex(1, w, 5) <= ex(3, i, 5) and ex(1, w, 6) <= ex(3, i, 6) else 0 for w in range(M(1)))
@table(3, 6, M(3))
def p70(c: Nat, b: Nat, i: Nat) -> Real:
    return p69(c, b, i)
def p71(c: Nat, b: Nat, i: Nat) -> Real:
    return sum(p70(c, b, rk(ex(4, i, 0) - ex(1, w, 0), ex(4, i, 1) - ex(1, w, 1), ex(4, i, 2) - ex(1, w, 2), ex(4, i, 3) - ex(1, w, 3), ex(4, i, 4) - ex(1, w, 4), ex(4, i, 5) - ex(1, w, 5))) * pr(c, 6, w) if ex(1, w, 0) <= ex(4, i, 0) and ex(1, w, 1) <= ex(4, i, 1) and ex(1, w, 2) <= ex(4, i, 2) and ex(1, w, 3) <= ex(4, i, 3) and ex(1, w, 4) <= ex(4, i, 4) and ex(1, w, 5) <= ex(4, i, 5) and ex(1, w, 6) <= ex(4, i, 6) else 0 for w in range(M(1)))
@table(3, 6, 6, M(4))
def p72(c: Nat, a: Nat, b: Nat, i: Nat) -> Real:
    return (two() * (kab(a, b) * p71(c, b, i)))
def p73(c: Nat, a: Nat, b: Nat, i: Nat) -> Real:
    return sum(p40(c, a, rk(ex(14, i, 0) - ex(4, w, 0), ex(14, i, 1) - ex(4, w, 1), ex(14, i, 2) - ex(4, w, 2), ex(14, i, 3) - ex(4, w, 3), ex(14, i, 4) - ex(4, w, 4), ex(14, i, 5) - ex(4, w, 5))) * p72(c, a, b, w) if ex(4, w, 0) <= ex(14, i, 0) and ex(4, w, 1) <= ex(14, i, 1) and ex(4, w, 2) <= ex(14, i, 2) and ex(4, w, 3) <= ex(14, i, 3) and ex(4, w, 4) <= ex(14, i, 4) and ex(4, w, 5) <= ex(14, i, 5) and ex(4, w, 6) <= ex(14, i, 6) else 0 for w in range(M(4)))
@table(3, 6, 6, M(2))
def p74(c: Nat, a: Nat, b: Nat, i: Nat) -> Real:
    return ((sab(a, b) * (h2x(a) * ((dl(a, b) * prr(c, 6, 6, i)) - (h2x(b) * prr(c, a, b, i))))) - (kab(a, b) * (q2(a, b) * pq(c, i))))
def p75(c: Nat, a: Nat, b: Nat, i: Nat) -> Real:
    return sum(p74(c, a, b, rk(ex(4, i, 0) - ex(2, w, 0), ex(4, i, 1) - ex(2, w, 1), ex(4, i, 2) - ex(2, w, 2), ex(4, i, 3) - ex(2, w, 3), ex(4, i, 4) - ex(2, w, 4), ex(4, i, 5) - ex(2, w, 5))) * prr(c, 6, 6, w) if ex(2, w, 0) <= ex(4, i, 0) and ex(2, w, 1) <= ex(4, i, 1) and ex(2, w, 2) <= ex(4, i, 2) and ex(2, w, 3) <= ex(4, i, 3) and ex(2, w, 4) <= ex(4, i, 4) and ex(2, w, 5) <= ex(4, i, 5) and ex(2, w, 6) <= ex(4, i, 6) else 0 for w in range(M(2)))
@table(3, 6, 6, M(4))
def p76(c: Nat, a: Nat, b: Nat, i: Nat) -> Real:
    return p75(c, a, b, i)
def p77(c: Nat, a: Nat, b: Nat, i: Nat) -> Real:
    return sum(p38(c, rk(ex(14, i, 0) - ex(4, w, 0), ex(14, i, 1) - ex(4, w, 1), ex(14, i, 2) - ex(4, w, 2), ex(14, i, 3) - ex(4, w, 3), ex(14, i, 4) - ex(4, w, 4), ex(14, i, 5) - ex(4, w, 5))) * p76(c, a, b, w) if ex(4, w, 0) <= ex(14, i, 0) and ex(4, w, 1) <= ex(14, i, 1) and ex(4, w, 2) <= ex(14, i, 2) and ex(4, w, 3) <= ex(14, i, 3) and ex(4, w, 4) <= ex(14, i, 4) and ex(4, w, 5) <= ex(14, i, 5) and ex(4, w, 6) <= ex(14, i, 6) else 0 for w in range(M(4)))
@table(3, 6, 6, M(14))
def pT(c: Nat, a: Nat, b: Nat, i: Nat) -> Real:
    return ((p68(c, a, b, i) + p73(c, a, b, i)) + p77(c, a, b, i))
@table(3, 6, M(4))
def p79(c: Nat, a: Nat, i: Nat) -> Real:
    return (two() * ((kab(a, a) * p36(c, i)) - (sab(a, a) * p4(c, i))))
# Left out here: 11 repetitive lines, which define p80, p81, p82, p83, p84.

@table(3, 6, M(4))
def p85(c: Nat, a: Nat, i: Nat) -> Real:
    return ((two() * ((sab(a, a) * (h2x(a) * p81(c, a, i))) - (kab(a, a) * p84(c, a, i)))) + (ch(a) * p36(c, i)))
def p86(c: Nat, a: Nat, i: Nat) -> Real:
    return sum(p38(c, rk(ex(14, i, 0) - ex(4, w, 0), ex(14, i, 1) - ex(4, w, 1), ex(14, i, 2) - ex(4, w, 2), ex(14, i, 3) - ex(4, w, 3), ex(14, i, 4) - ex(4, w, 4), ex(14, i, 5) - ex(4, w, 5))) * p85(c, a, w) if ex(4, w, 0) <= ex(14, i, 0) and ex(4, w, 1) <= ex(14, i, 1) and ex(4, w, 2) <= ex(14, i, 2) and ex(4, w, 3) <= ex(14, i, 3) and ex(4, w, 4) <= ex(14, i, 4) and ex(4, w, 5) <= ex(14, i, 5) and ex(4, w, 6) <= ex(14, i, 6) else 0 for w in range(M(4)))
@table(3, 6, M(14))
def pU(c: Nat, a: Nat, i: Nat) -> Real:
    return (p80(c, a, i) + p86(c, a, i))
# Left out here: 24 repetitive lines, which define p88, p89, p90, p91, p92, p93, p94, p95, p96, p97.

@table(3, M(4))
def p98(c: Nat, i: Nat) -> Real:
    return ((om2() * p4(c, i)) - (rho() * p36(c, i)))
# Left out here: 17 repetitive lines, which define p99, p100, p101, p102, p103, p104, p105.

@table(3, M(20))
def pP(c: Nat, i: Nat) -> Real:
    return ((sum(sum(p92(c, a, b, i) for b in range(6)) for a in range(6)) + sum(p97(c, a, i) for a in range(6))) + p105(c, i))
def p107(c: Nat, i: Nat) -> Real:
    return sum(p4(c, rk(ex(5, i, 0) - ex(1, w, 0), ex(5, i, 1) - ex(1, w, 1), ex(5, i, 2) - ex(1, w, 2), ex(5, i, 3) - ex(1, w, 3), ex(5, i, 4) - ex(1, w, 4), ex(5, i, 5) - ex(1, w, 5))) * pr(c, 6, w) if ex(1, w, 0) <= ex(5, i, 0) and ex(1, w, 1) <= ex(5, i, 1) and ex(1, w, 2) <= ex(5, i, 2) and ex(1, w, 3) <= ex(5, i, 3) and ex(1, w, 4) <= ex(5, i, 4) and ex(1, w, 5) <= ex(5, i, 5) and ex(1, w, 6) <= ex(5, i, 6) else 0 for w in range(M(1)))
@table(3, M(5))
def pPD(c: Nat, i: Nat) -> Real:
    return (pN(c, 6, i) - (dlt() * p107(c, i)))
@table(3, M(2))
def pPQ(c: Nat, i: Nat) -> Real:
    return (pq(c, i) - prr(c, 6, 6, i))
def SCL(d: Nat, c: Nat) -> Real: ...
assert all(0 < SCL(2, c) and all(real(FD(OFF(2, c) + i)) - real(OO) <= prod(factorial(ex(2, i, k)) for k in range(7)) * (SCL(2, c) * pPQ(c, i)) for i in range(M(2))) and all(tree(2, OFF(2, c), ROOT(2, c), j + 255) == 0 for j in range(256)) for c in range(3))
assert all(0 < SCL(5, c) and all(real(FD(OFF(5, c) + i)) - real(OO) <= prod(factorial(ex(5, i, k)) for k in range(7)) * (SCL(5, c) * pPD(c, i)) for i in range(M(5))) and all(tree(5, OFF(5, c), ROOT(5, c), j + 255) == 0 for j in range(256)) for c in range(3))
assert all(0 < SCL(20, c) and all(real(FD(OFF(20, c) + i)) - real(OO) <= prod(factorial(ex(20, i, k)) for k in range(7)) * (SCL(20, c) * pP(c, i)) for i in range(M(20))) and all(tree(20, OFF(20, c), ROOT(20, c), j + 255) == 0 for j in range(256)) for c in range(3))
def nb() -> Nat: ...
def nt() -> Nat: ...
def ng() -> Nat: ...
def tK(i: Nat, a: Nat, b: Nat) -> Real: ...
def tc(i: Nat) -> Real: ...
def tt(k: Nat) -> Real: ...
def tw(k: Nat) -> Real: ...
def gr(k: Nat) -> Real: ...
def sig() -> Real: ...
elo = -539.214337536534
eup = -539.214194124371
h32 = 1.5
spi = 1 / sqrt(pi)
hpi = pi / 2
g0 = 4 * mm(0)
g1 = 4 * mm(1)
g2 = 4 * mm(2)
g3 = 4 * mm(3)
@table(nt(), 3, 3)
def tG(k: Nat, a: Nat, b: Nat) -> Real:
    return tt(k) * (g3 + (4 * mm(a) if a == b else 0))
@table(2 * nb(), 3, 3)
def tB(i: Nat, a: Nat, b: Nat) -> Real:
    return sum(tK(i // 2, k, a * (1 + i % 2) % 3) * tK(i // 2, k, b * (1 + i % 2) % 3) for k in range(3))
@table(2 * nb(), 6, 3)
def tU(i: Nat, a: Nat, k: Nat) -> Real:
    return sum(tB(i, k, b) * W(a, b) for b in range(3))
@table(2 * nb(), 6)
def tb(i: Nat, a: Nat) -> Real:
    return sum(W(a, k) * tU(i, a, k) for k in range(3))
def det3(c00: Real, c01: Real, c02: Real, c11: Real, c12: Real, c22: Real) -> Real:
    return c00 * (c11 * c22 - c12 * c12) + c01 * (c02 * c12 - c01 * c22) + c02 * (c01 * c12 - c02 * c11)
def asq(q: Real, p: Real) -> Real:
    z = q * q
    d = p - z
    return (arctan(q / sqrt(d)) / q if 0 < z else 1 / sqrt(p)) if z < d else (hpi - arctan(sqrt(d) / abs(q))) / abs(q)
def gq(x: Real, y: Real, z: Real) -> Real:
    s = x + y + z
    return g0 * (x * x) + g1 * (y * y + z * z) + g3 * (s * s)
def kH(i: Nat, j: Nat, d00: Real, d01: Real, d02: Real, d11: Real, d12: Real, d22: Real) -> Real:
    @table(3, 3)
    def ei(a: Nat, k: Nat) -> Real:
        return d00 * tU(i, a, 0) + d01 * tU(i, a, 1) + d02 * tU(i, a, 2) if k == 0 else d01 * tU(i, a, 0) + d11 * tU(i, a, 1) + d12 * tU(i, a, 2) if k == 1 else d02 * tU(i, a, 0) + d12 * tU(i, a, 1) + d22 * tU(i, a, 2)
    @table(6, 3)
    def yi(a: Nat, k: Nat) -> Real:
        return ei(a, k) if a < 3 else ei(a // 5, k) - ei(a // 2, k)
    @table(6)
    def si(a: Nat) -> Real:
        return tb(i, a) - (yi(a, 0) * tU(i, a, 0) + yi(a, 1) * tU(i, a, 1) + yi(a, 2) * tU(i, a, 2))
    r0 = g3 * (d00 + d01 + d02)
    r1 = g3 * (d01 + d11 + d12)
    r2 = g3 * (d02 + d12 + d22)
    x00 = d00 * g0 + r0
    x11 = d11 * g1 + r1
    x22 = d22 * g2 + r2
    h = h32 * (x00 + x11 + x22) - elo
    def f(a: Nat) -> Real:
        return 2 / sqrt(si(a))
    return h + spi * (f(0) - f(1) - f(2) - f(3) - f(4) + f(5))
def kR(zz: Nat, i: Nat, j: Nat, d00: Real, d01: Real, d02: Real, d11: Real, d12: Real, d22: Real) -> Real:
    @table(3, 3)
    def ei(a: Nat, k: Nat) -> Real:
        return d00 * tU(i, a, 0) + d01 * tU(i, a, 1) + d02 * tU(i, a, 2) if k == 0 else d01 * tU(i, a, 0) + d11 * tU(i, a, 1) + d12 * tU(i, a, 2) if k == 1 else d02 * tU(i, a, 0) + d12 * tU(i, a, 1) + d22 * tU(i, a, 2)
    @table(6, 3)
    def yi(a: Nat, k: Nat) -> Real:
        return ei(a, k) if a < 3 else ei(a // 5, k) - ei(a // 2, k)
    @table(6)
    def si(a: Nat) -> Real:
        return tb(i, a) - (yi(a, 0) * tU(i, a, 0) + yi(a, 1) * tU(i, a, 1) + yi(a, 2) * tU(i, a, 2))
    @table(3, 3)
    def ej(a: Nat, k: Nat) -> Real:
        return d00 * tU(j, a, 0) + d01 * tU(j, a, 1) + d02 * tU(j, a, 2) if k == 0 else d01 * tU(j, a, 0) + d11 * tU(j, a, 1) + d12 * tU(j, a, 2) if k == 1 else d02 * tU(j, a, 0) + d12 * tU(j, a, 1) + d22 * tU(j, a, 2)
    @table(6, 3)
    def yj(a: Nat, k: Nat) -> Real:
        return ej(a, k) if a < 3 else ej(a // 5, k) - ej(a // 2, k)
    @table(6)
    def sj(a: Nat) -> Real:
        return tb(j, a) - (yj(a, 0) * tU(j, a, 0) + yj(a, 1) * tU(j, a, 1) + yj(a, 2) * tU(j, a, 2))
    r0 = g3 * (d00 + d01 + d02)
    r1 = g3 * (d01 + d11 + d12)
    r2 = g3 * (d02 + d12 + d22)
    x00 = d00 * g0 + r0
    x01 = d01 * g1 + r0
    x02 = d02 * g2 + r0
    x10 = d01 * g0 + r1
    x11 = d11 * g1 + r1
    x12 = d12 * g2 + r1
    x20 = d02 * g0 + r2
    x21 = d12 * g1 + r2
    x22 = d22 * g2 + r2
    h = h32 * (x00 + x11 + x22) - elo
    h2 = h + h
    @table(3, 3)
    def qa(a: Nat, b: Nat) -> Real:
        return yi(a, 0) * tU(j, b, 0) + yi(a, 1) * tU(j, b, 1) + yi(a, 2) * tU(j, b, 2)
    @table(3, 6)
    def qb(a: Nat, b: Nat) -> Real:
        return qa(a, b) if b < 3 else qa(a, b // 5) - qa(a, b // 2)
    def g(a: Nat, b: Nat) -> Real:
        return asq(0.0 if zz == 1 and a + b == 5 and a * b == 0 else qb(a, b) if a < 3 else qb(a // 5, b) - qb(a // 2, b), si(a) * sj(b))
    def f(a: Nat) -> Real:
        return (h2 + gq(yi(a, 0), yi(a, 1), yi(a, 2)) / si(a)) / sqrt(si(a)) + (h2 + gq(yj(a, 0), yj(a, 1), yj(a, 2)) / sj(a)) / sqrt(sj(a)) + 4 * spi * (g(a, 0) - g(a, 1) - g(a, 2) - g(a, 3) - g(a, 4) + g(a, 5))
    return h * h + h32 * (x00 * x00 + x11 * x11 + x22 * x22 + 2 * (x01 * x10 + x02 * x20 + x12 * x21)) + spi * (f(0) - f(1) - f(2) - f(3) - f(4) + f(5))
def iH(i: Nat, j: Nat, c00: Real, c01: Real, c02: Real, c11: Real, c12: Real, c22: Real) -> Real:
    k0 = c11 * c22 - c12 * c12
    k1 = c02 * c12 - c01 * c22
    k2 = c01 * c12 - c02 * c11
    y = 1 / (c00 * k0 + c01 * k1 + c02 * k2)
    return y * sqrt(y) * kH(i, j, k0 * y, k1 * y, k2 * y, (c00 * c22 - c02 * c02) * y, (c01 * c02 - c00 * c12) * y, (c00 * c11 - c01 * c01) * y)
def iR(zz: Nat, i: Nat, j: Nat, c00: Real, c01: Real, c02: Real, c11: Real, c12: Real, c22: Real) -> Real:
    k0 = c11 * c22 - c12 * c12
    k1 = c02 * c12 - c01 * c22
    k2 = c01 * c12 - c02 * c11
    y = 1 / (c00 * k0 + c01 * k1 + c02 * k2)
    return y * sqrt(y) * kR(zz, i, j, k0 * y, k1 * y, k2 * y, (c00 * c22 - c02 * c02) * y, (c01 * c02 - c00 * c12) * y, (c00 * c11 - c01 * c01) * y)
def eS(i: Nat, j: Nat) -> Real:
    y = 1 / det3(tB(i, 0, 0) + tB(j, 0, 0), tB(i, 0, 1) + tB(j, 0, 1), tB(i, 0, 2) + tB(j, 0, 2), tB(i, 1, 1) + tB(j, 1, 1), tB(i, 1, 2) + tB(j, 1, 2), tB(i, 2, 2) + tB(j, 2, 2))
    return y * sqrt(y)
def eH(i: Nat, j: Nat) -> Real:
    return iH(i, j, tB(i, 0, 0) + tB(j, 0, 0), tB(i, 0, 1) + tB(j, 0, 1), tB(i, 0, 2) + tB(j, 0, 2), tB(i, 1, 1) + tB(j, 1, 1), tB(i, 1, 2) + tB(j, 1, 2), tB(i, 2, 2) + tB(j, 2, 2))
def eR(i: Nat, j: Nat) -> Real:
    return sum(tw(k) * iR(1 if j == i + 1 and i % 2 == 0 and tt(k) == 0 else 0, i, j, tB(i, 0, 0) + tB(j, 0, 0) + tG(k, 0, 0), tB(i, 0, 1) + tB(j, 0, 1) + tG(k, 0, 1), tB(i, 0, 2) + tB(j, 0, 2) + tG(k, 0, 2), tB(i, 1, 1) + tB(j, 1, 1) + tG(k, 1, 1), tB(i, 1, 2) + tB(j, 1, 2) + tG(k, 1, 2), tB(i, 2, 2) + tB(j, 2, 2) + tG(k, 2, 2)) for k in range(nt()))
assert all(0 < det3(tB(i, 0, 0), tB(i, 0, 1), tB(i, 0, 2), tB(i, 1, 1), tB(i, 1, 2), tB(i, 2, 2)) for i in range(2 * nb()))
eps = 1 - 821.69 / sig()
kap = sig() * rho() - elo
assert 0 < sig() and 0 < eps and 0 < kap and 0 < nt() and tt(0) == 0 and gr(0) == 0 and 1 <= tw(0) * (eps * gr(ng()) + kap)
assert all(0 <= tt(k) and 0 <= tw(k) for k in range(nt()))
assert all(1 <= sum(tw(k) * exp(-tt(k) * gr(j + 1)) for k in range(nt())) * (eps * gr(j) + kap) for j in range(ng()))
sH = sum(tc(i) * sum(tc(j) * (eH(2 * i, 2 * j) + eH(2 * i, 2 * j + 1)) for j in range(nb())) for i in range(nb()))
sS = sum(tc(i) * sum((2.0 if j < i else 1.0) * (tc(j) * (eS(2 * i, 2 * j) + eS(2 * i, 2 * j + 1))) for j in range(i + 1)) for i in range(nb()))
sR = sum(tc(i) * sum((2.0 if j < i else 1.0) * (tc(j) * (eR(2 * i, 2 * j) + eR(2 * i, 2 * j + 1))) for j in range(i + 1)) for i in range(nb()))
assert show(sH) < kap * show(sS) and show(sR) <= sH and sH < (eup - elo) * sS
```

The certificate's arrays, by value or by size: EX: 230230 × 7; CB: 6 × 40; PM: 7 × 7 × 7; PI: 7 × 7 × 7; ID: 462 × 5; BN: 21 × 21; TA0: 114587; TC0: 114587; RT: 114587; ROOT: 21 × 3; OFF: 21 × 3; FD: 692160; Z: 7 × 462; qc: 7 × 7; om: 3 × 7 × 6 × 7 × 7; rho = -0.6495; SCL: 21 × 3; nb = 1595; nt = 5; ng = 150000; tK: 1595 × 3 × 3; tc: 1595; tt = [0.0, 1.0345798048649624e-09, 2.8031820737933525e-07, 2.4370176261671276e-05, 0.0010057789995342695]; tw = [1.4460726718457009e-08, 4.6898295534334415e-06, 0.000488258080310331, 0.02065777521889189, 0.8371136120126492]; gr: 150001; sig = 828.4042610528495.

The calls to `show` printed:

```text
[1.000000000000000384759347 +/- 3.17e-25]
[0.0001433802925273598717848277 +/- 1.68e-29]
[0.0001425714409311041387705350 +/- 2.83e-19]
```

## Proof

Comments that start with `-->` or `/->` are Lean's own output: what is new in the first goal and its hypotheses before the next tactic, apart from very long entries. In them, … is a subterm that hasn't changed since that goal or hypothesis was last shown.

```lean
open MeasureTheory
noncomputable section
namespace S
open Real Set Filter Topology Matrix
abbrev X := EuclideanSpace ℝ (Fin 3 × Fin 3)
abbrev M3 := Matrix (Fin 3) (Fin 3) ℝ
abbrev V3 := Fin 3 → ℝ
def HI {α} [MeasurableSpace α] (μ : Measure α) (f : α → ℝ) (v : ℝ) : Prop := Integrable f μ ∧ ∫ x, f x ∂μ = v
section
variable {α : Type} [MeasurableSpace α] {μ : Measure α} {f g : α → ℝ} {a b : ℝ}
lemma HI.add (h : HI μ f a) (k : HI μ g b) : HI μ (fun x => f x + g x) (a+b) :=
  ⟨h.1.add k.1, by rw [integral_add h.1 k.1, h.2, k.2]⟩
lemma HI.mul (h : HI μ f a) (c : ℝ) : HI μ (fun x => c * f x) (c*a) :=
  ⟨h.1.const_mul c, by rw [integral_const_mul, h.2]⟩
lemma HI.cg (h : HI μ f a) (e : ∀ x, f x = g x) (k : a = b) : HI μ g b := by
  rwa [← funext e, ← k]
lemma HI.sum {ι} (s : Finset ι) {f : ι → α → ℝ} {a : ι → ℝ} (h : ∀ i ∈ s, HI μ (f i) (a i)) :
    HI μ (fun x => ∑ i ∈ s, f i x) (∑ i ∈ s, a i) := …  -- left out, as it's much like another proof
lemma HI.su {ι} [Fintype ι] {f : ι → α → ℝ} {a : ι → ℝ} (h : ∀ i, HI μ (f i) (a i)) :
    HI μ (fun x => ∑ i, f i x) (∑ i, a i) := HI.sum _ fun i _ => h i
lemma HI.le (h : HI μ f a) (k : HI μ g b) (e : ∀ x, f x ≤ g x) : a ≤ b := by
  rw [← h.2, ← k.2]; exact integral_mono h.1 k.1 e
lemma hi (h : Integrable f μ) : HI μ f (∫ x, f x ∂μ) := ⟨h, rfl⟩
end
lemma ton0 {s : Set ℝ} (hs : MeasurableSet s) {f : ℝ → X → ℝ} {F : ℝ → ℝ}
    (h : ∀ u ∈ s, HI volume (f u) (F u)) (k : IntegrableOn F s)
    (c : Continuous fun z : ℝ × X => f z.1 z.2) (p : ∀ u x, 0 ≤ f u x) :
    Integrable (Function.uncurry f) ((volume.restrict s).prod volume) := by
  refine (integrable_prod_iff c.aestronglyMeasurable).2 ⟨?_, k.congr ?_⟩
  --> ⊢ ∀ᵐ (x : ℝ) ∂volume.restrict s, Integrable (fun y => f (x, y).1 (x, y).2) volume
  all_goals filter_upwards [ae_restrict_mem hs] with u hu
  --> u : ℝ;  hu : u ∈ s  ⊢ Integrable (fun y => f u y) volume
  · exact (h u hu).1
  --> u : ℝ;  hu : u ∈ s  ⊢ F u = ∫ (y : X), ‖f u y‖ ∂volume
  · simp only [Real.norm_of_nonneg (p _ _)]; /-> ⊢ F u = ∫ (y : X), f u y ∂volume -/ exact (h u hu).2.symm
lemma ton {s : Set ℝ} (hs : MeasurableSet s) {f : ℝ → X → ℝ} {F : ℝ → ℝ} {a}
    (h : ∀ u ∈ s, HI volume (f u) (F u)) (k : HI (volume.restrict s) F a)
    (c : Continuous fun z : ℝ × X => f z.1 z.2) (p : ∀ u x, 0 ≤ f u x) :
    HI volume (fun x => ∫ u in s, f u x) a := by
  have := ton0 hs h k.1 c p
  --> this : Integrable (Function.uncurry f) ((volume.restrict s).prod volume)
  refine ⟨this.integral_prod_right, ?_⟩
  --> ⊢ ∫ (x : X), (fun x => ∫ (u : ℝ) in s, f u x) x = a
  rw [← integral_integral_swap this, ← k.2]
  --> ⊢ ∫ (x : ℝ) in s, ∫ (y : X), f x y = ∫ (x : ℝ) in s, F x
  exact setIntegral_congr_fun hs fun u hu => (h u hu).2
def Q (A : M3) (x : X) : ℝ := ∑ k, ∑ i, ∑ j, A i j * x (i,k) * x (j,k)
def ip (x y : X) : ℝ := ∑ i, ∑ k, x (i,k) * y (i,k)
lemma ip_eq (x y : X) : ip x y = inner ℝ x y := by
  simp [ip, PiLp.inner_apply, Fintype.sum_prod_type, mul_comm]
lemma ip_comm (x y : X) : ip x y = ip y x := by simp [ip, mul_comm]
@[fun_prop] lemma Q_cd (A) {n} : ContDiff ℝ n (Q A) := by unfold Q; /-> ⊢ ContDiff ℝ n fun x => ∑ k, ∑ i, ∑ j, A i j * x.ofLp (i, k) * x.ofLp (j, k) -/ fun_prop
@[fun_prop] lemma Q_c (A) : Continuous (Q A) := by unfold Q; /-> ⊢ Continuous fun x => ∑ k, ∑ i, ∑ j, A i j * x.ofLp (i, k) * x.ofLp (j, k) -/ fun_prop
@[fun_prop] lemma ip_c {α} [TopologicalSpace α] {f g : α → X} (hf : Continuous f) (hg : Continuous g) :
    Continuous fun x => ip (f x) (g x) := by simp only [ip_eq]; /-> ⊢ Continuous[inst✝, _] fun x => inner ℝ (f x) (g x) -/ fun_prop
lemma Q_add (A B x) : Q (A+B) x = Q A x + Q B x := by simp [Q, add_mul, Finset.sum_add_distrib]
lemma Q_smul (s : ℝ) (A x) : Q (s • A) x = s * Q A x := by simp [Q, Finset.mul_sum, mul_assoc]
@[simp] lemma Q_neg (A x) : Q A (-x) = Q A x := by simp [Q]
lemma Q_one (x) : Q 1 x = ‖x‖^2 := by
  rw [← real_inner_self_eq_norm_sq, ← ip_eq]; simp [Q, ip, Fin.sum_univ_three]; ring
lemma Q_nn {A : M3} (h : A.PosSemidef) (x) : 0 ≤ Q A x := by
  refine Finset.sum_nonneg fun k _ => (h.dotProduct_mulVec_nonneg fun i => x (i,k)).trans_eq ?_
  --> k : Fin 3;  x✝ : k ∈ Finset.univ
  --> ⊢ ((star fun i => x.ofLp (i, k)) ⬝ᵥ A *ᵥ fun i => x.ofLp (i, k)) = ∑ i, ∑ j, A i j * x.ofLp (i, k) * x.ofLp (j, k)
  simp [dotProduct, mulVec, Fin.sum_univ_three]; ring
def oo (w : V3) : M3 := vecMulVec w w
lemma oo_psd (w) : (oo w).PosSemidef := by simpa [oo] using posSemidef_vecMulVec_self_star w
lemma Q_oo (w x) : Q (oo w) x = ∑ k, (∑ i, w i * x (i,k))^2 := by
  simp [Q, oo, vecMulVec, Fin.sum_univ_three]; ring
def act (L : M3) : X →ₗ[ℝ] X := Matrix.toLpLin 2 2 (kroneckerMap (· * ·) L (1 : M3))
lemma act_ap (L x i k) : act L x (i,k) = ∑ j, L i j * x (j,k) := by
  simp [act, mulVec, dotProduct, Fintype.sum_prod_type, Matrix.one_apply]
lemma act_int (L : M3) (h : L.det ≠ 0) (f : X → ℝ) : ∫ x, f (act L x) = (∫ x, f x) / |L.det|^3 := by
  have d : LinearMap.det (act L) = L.det^3 := by
    rw [act, Matrix.toLpLin_eq_toLin, LinearMap.det_toLin, det_kronecker]; /-> ⊢ det L ^ Fintype.card (Fin 3) * det 1 ^ Fintype.card (Fin 3) = det L ^ 3 -/ simp
  have d0 : LinearMap.det (act L) ≠ 0 := by simp [d, h]
  have e : MeasurableEmbedding (act L) := ((act L).equivOfDetNeZero d0).toContinuousLinearEquiv.toHomeomorph.measurableEmbedding
  rw [← e.integral_map, Measure.map_linearMap_addHaar_eq_smul_addHaar _ d0, integral_smul_measure, d, ENNReal.toReal_ofReal (abs_nonneg _)]
  --> ⊢ |(det L ^ 3)⁻¹| • ∫ (x : X), f x ∂volume = (∫ (x : X), f x) / |det L| ^ 3
  simp [div_eq_inv_mul]
def ga (A : M3) (x : X) : ℝ := exp (-Q A x)
@[fun_prop] lemma ga_c (A) : Continuous (ga A) := by unfold ga; /-> ⊢ Continuous fun x => rexp (-Q A x) -/ fun_prop
@[fun_prop] lemma ga_cd (A) {n} : ContDiff ℝ n (ga A) := by unfold ga; /-> ⊢ ContDiff ℝ n fun x => rexp (-Q A x) -/ fun_prop
lemma ga_pos (A x) : 0 < ga A x := exp_pos _
lemma ga_add (A B x) : ga (A+B) x = ga A x * ga B x := by simp [ga, Q_add, ← exp_add, add_comm]
lemma ga_smul (s : ℝ) (A x) : ga (s • A) x = exp (-s * Q A x) := by simp [ga, Q_smul]
def c0 : ℝ := π ^ (9/2 : ℝ)
lemma c0_pos : 0 < c0 := by unfold c0; positivity
def J (A : M3) : ℝ := c0 / √A.det ^ 3
lemma J_pos {A : M3} (h : A.PosDef) : 0 < J A := by have := h.det_pos; have := c0_pos; unfold J; /-> this✝ : 0 < det A;  this : 0 < c0  ⊢ 0 < c0 / √(det A) ^ 3 -/ positivity
def Ft (f : X → ℝ) (p : X) : ℝ := ∫ x, cos (2 * ip p x) * f x
lemma Ft_one (p) : Ft (ga 1) p = c0 * ga 1 p := by
  have h := GaussianFourier.integral_cexp_neg_mul_sq_norm_add (b := 1) (by simp) (2*Complex.I) p
  --> h : ∫ (v : X), Complex.exp (-1 * ↑‖v‖ ^ 2 + 2 * Complex.I * ↑(inner ℝ p v)) = (↑π / 1) ^ (↑(Module.finrank ℝ X) / 2) * Complex.exp ((2 * Complex.I) ^ 2 * ↑‖p‖ ^ 2 / (4 * 1))
  have k := integral_re (GaussianFourier.integrable_cexp_neg_mul_sq_norm_add (b := 1) (by simp) (2*Complex.I) p)
  --> k : ∫ (x : X), RCLike.re (Complex.exp (-1 * ↑‖x‖ ^ 2 + 2 * Complex.I * ↑(inner ℝ p x))) = RCLike.re (∫ (x : X), Complex.exp (-1 * ↑‖x‖ ^ 2 + 2 * Complex.I * ↑(inner ℝ p x)))
  have e : ((π:ℂ) / 1) ^ (Module.finrank ℝ X / 2 : ℂ) * Complex.exp ((2*Complex.I) ^ 2 * ‖p‖ ^ 2 / (4 * 1)) = (c0 * ga 1 p : ℝ) := by
    simp [c0, ga, Q_one, Complex.ofReal_cpow pi_pos.le, mul_pow]; congr 1; /-> ⊢ -(2 ^ 2 * ↑‖p‖ ^ 2) / 4 = -↑‖p‖ ^ 2 -/ ring
  rw [h, e] at k
  --> k : ∫ (x : X), RCLike.re (Complex.exp (-1 * ↑‖x‖ ^ 2 + 2 * Complex.I * ↑(inner ℝ p x))) = RCLike.re ↑(c0 * ga 1 p)
  refine Eq.trans ?_ k
  --> ⊢ Ft (ga 1) p = ∫ (x : X), RCLike.re (Complex.exp (-1 * ↑‖x‖ ^ 2 + 2 * Complex.I * ↑(inner ℝ p x)))
  unfold Ft; congr 1; ext x
  --> x : X
  --> ⊢ cos (2 * ip p x) * ga 1 x = RCLike.re (Complex.exp (-1 * ↑‖x‖ ^ 2 + 2 * Complex.I * ↑(inner ℝ p x)))
  simp [Complex.exp_re, ga, Q_one, ip_eq, sq, mul_comm]
open scoped MatrixOrder in
lemma Ft_ga {A : M3} (h : A.PosDef) (p) : Ft (ga A) p = J A * ga A⁻¹ p := by
  obtain ⟨L, e⟩ := CStarAlgebra.nonneg_iff_eq_star_mul_self.1 h.posSemidef.nonneg
  --> L : Matrix (Fin 3) (Fin 3) ℝ;  e : A = star L * L
  replace e : A = Lᵀ * L := e
  have d : A.det = L.det^2 := by simp [e, sq]
  have d0 : L.det ≠ 0 := fun z => h.det_pos.ne' (by simp [d, z])
  have q (L : M3) (x) : Q 1 (act L x) = Q (Lᵀ * L) x := by
    simp [Q, act_ap, Fin.sum_univ_three, Matrix.mul_apply]; ring
  have r (N : M3) (x) : ip (act Nᵀ p) (act L x) = ip p (act (N*L) x) := by
    simp [ip, act_ap, Fin.sum_univ_three, Matrix.mul_apply]; ring
  have o (x) : act 1 x = x := by simp [act]
  have := act_int L d0 fun x => cos (2 * ip (act L⁻¹ᵀ p) x) * ga 1 x
  --> this : ∫ (x : X), cos (2 * ip ((act L⁻¹ᵀ) p) ((act L) x)) * ga 1 ((act L) x) = (∫ (x : X), cos (2 * ip ((act L⁻¹ᵀ) p) x) * ga 1 x) / |L.det| ^ 3
  rw [← Ft, Ft_one] at this
  --> this : ∫ (x : X), cos (2 * ip ((act L⁻¹ᵀ) p) ((act L) x)) * ga 1 ((act L) x) = c0 * ga 1 ((act L⁻¹ᵀ) p) / |L.det| ^ 3
  simp only [r, nonsing_inv_mul L d0.isUnit, o, ga, q] at this
  --> this : ∫ (x : X), cos (2 * ip p x) * rexp (-Q (Lᵀ * L) x) = c0 * rexp (-Q (L⁻¹ᵀᵀ * L⁻¹ᵀ) p) / |L.det| ^ 3
  rw [J, d, sqrt_sq_eq_abs, e, Matrix.mul_inv_rev, ← transpose_nonsing_inv]
  --> ⊢ Ft (ga (Lᵀ * L)) p = c0 / |L.det| ^ 3 * ga (L⁻¹ * L⁻¹ᵀ) p
  refine this.trans ?_
  --> ⊢ c0 * rexp (-Q (L⁻¹ᵀᵀ * L⁻¹ᵀ) p) / |L.det| ^ 3 = c0 / |L.det| ^ 3 * ga (L⁻¹ * L⁻¹ᵀ) p
  simp [ga]; /-> ⊢ c0 * rexp (-Q (L⁻¹ * L⁻¹ᵀ) p) / |L.det| ^ 3 = c0 / |L.det| ^ 3 * rexp (-Q (L⁻¹ * L⁻¹ᵀ) p) -/ ring
lemma ga_hi {A : M3} (h : A.PosDef) : HI volume (ga A) (J A) := by
  have : ∫ x, ga A x = J A := by simpa [Ft, ip, ga, Q] using Ft_ga h 0
  exact ⟨Integrable.of_integral_ne_zero (this ▸ (J_pos h).ne'), this⟩
lemma Ft_hi {f : X → ℝ} (h : Integrable f) (p) : HI volume (fun x => cos (2 * ip p x) * f x) (Ft f p) :=
  hi (h.bdd_mul (c := 1) (Continuous.aestronglyMeasurable (by fun_prop)) (.of_forall fun _ => abs_cos_le_one _))
def bf (A : M3) (v w : V3) : ℝ := v ⬝ᵥ A *ᵥ w
lemma sy {A : M3} (h : A.PosSemidef) (i j) : A i j = A j i := h.1.apply j i
lemma bf_sy {A : M3} (h : A.PosSemidef) (v w) : bf A v w = bf A w v := by
  simp [bf, dotProduct, mulVec, Fin.sum_univ_three, sy h 1 0, sy h 2 0, sy h 2 1]; /-> ⊢ v 0 * (A 0 0 * w 0 + A 0 1 * w 1 + A 0 2 * w 2) + v 1 * (A 0 1 * w 0 + A 1 1 * w 1 + A 1 2 * w 2) + v 2 * (A 0 2 * w 0 + A 1 2 * w 1 + A 2 2 * w 2) = w 0 * (A 0 0 * v 0 + A 0 1 * v 1 + A 0 2 * v 2) + w 1 * (A 0 1 * v 0 + A 1 1 * v 1 + A 1 2 * v 2) + w 2 * (A 0 2 * v 0 + A 1 2 * v 1 + A 2 2 * v 2) -/ ring
lemma bf_nn {A : M3} (h : A.PosSemidef) (v) : 0 ≤ bf A v v := h.dotProduct_mulVec_nonneg v
lemma bf_pos {A : M3} (h : A.PosDef) {v} (k : v ≠ 0) : 0 < bf A v v := h.dotProduct_mulVec_pos k
lemma bf_up (A : M3) (s : ℝ) (w v) : bf (A + s • oo w) v v = bf A v v + s * (v ⬝ᵥ w)^2 := by
  simp [bf, dotProduct, mulVec, Fin.sum_univ_three, oo, vecMulVec]; ring
lemma bf_cs {A : M3} (h : A.PosSemidef) (v w) : bf A v w ^2 ≤ bf A v v * bf A w w := by
  have := discrim_le_zero (a := bf A v v) (b := bf A v w + bf A w v) (c := bf A w w) fun t =>
    (bf_nn h (t • v + w)).trans_eq (by simp [bf, dotProduct, mulVec, Fin.sum_univ_three]; /-> t : ℝ  ⊢ (long) -/ ring)
  --> this : discrim (bf A v v) (bf A v w + bf A w v) (bf A w w) ≤ 0
  rw [discrim, bf_sy h w v] at this; /-> this : (bf A v w + bf A v w) ^ 2 - 4 * bf A v v * bf A w w ≤ 0 -/ linarith
lemma det_up {A : M3} (h : A.PosDef) (s : ℝ) (w) : (A + s • oo w).det = A.det * (1 + s * bf A⁻¹ w w) := by
  have : (A + s • oo w).det = A.det + s * bf A.adjugate w w := by
    simp [bf, dotProduct, mulVec, Fin.sum_univ_three, oo, vecMulVec, det_fin_three, adjugate_fin_three]; ring
  have d := h.det_pos
  --> d : 0 < det A
  rw [this, Matrix.inv_def]; simp [bf, smul_mulVec]; /-> ⊢ det A + s * w ⬝ᵥ adjugate A *ᵥ w = det A * (1 + s * ((det A)⁻¹ * w ⬝ᵥ adjugate A *ᵥ w)) -/ field_simp
lemma pd_up {A : M3} (h : A.PosDef) {s : ℝ} {w} (k : 0 < 1 + s * bf A⁻¹ w w) : (A + s • oo w).PosDef := by
  refine .of_dotProduct_mulVec_pos (h.1.add ((oo_psd w).1.smul (IsSelfAdjoint.all s))) fun v hv => ?_
  --> v : Fin 3 → ℝ;  hv : v ≠ 0  ⊢ 0 < star v ⬝ᵥ (A + s • oo w) *ᵥ v
  change 0 < bf _ v v
  --> ⊢ 0 < bf (A + s • oo w) v v
  have a := bf_pos h hv
  --> a : 0 < bf A v v
  have e : A *ᵥ (A⁻¹ *ᵥ w) = w := by simp [mul_nonsing_inv A h.det_pos.ne'.isUnit]
  have c : (v ⬝ᵥ w)^2 ≤ bf A v v * bf A⁻¹ w w := by
    simpa only [bf, e, dotProduct_comm (A⁻¹ *ᵥ w)] using bf_cs h.posSemidef v (A⁻¹ *ᵥ w)
  rw [bf_up]
  --> ⊢ 0 < bf A v v + s * (v ⬝ᵥ w) ^ 2
  rcases le_total 0 s with z | z
  --> z : 0 ≤ s
  · positivity
  --> z : s ≤ 0
  · nlinarith [mul_pos a k]
lemma inv_up {A : M3} (h : A.PosDef) {s : ℝ} {w} (k : 0 < 1 + s * bf A⁻¹ w w) :
    (A + s • oo w)⁻¹ = A⁻¹ + (-s / (1 + s * bf A⁻¹ w w)) • oo (A⁻¹ *ᵥ w) := by
  apply inv_eq_right_inv
  --> ⊢ (A + s • oo w) * (A⁻¹ + (-s / (1 + s * bf A⁻¹ w w)) • oo (A⁻¹ *ᵥ w)) = 1
  have m := mul_nonsing_inv A h.det_pos.ne'.isUnit
  --> m : A * A⁻¹ = 1
  have t : w ᵥ* A⁻¹ = A⁻¹ *ᵥ w := by rw [← mulVec_transpose]; congr 1; /-> ⊢ A⁻¹ᵀ = A⁻¹ -/ exact h.inv.1
  simp only [add_mul, mul_add, Matrix.smul_mul, Matrix.mul_smul, oo, vecMulVec_mul_vecMulVec]
  --> ⊢ A * A⁻¹ + s • (vecMulVec w w * A⁻¹) + ((-s / (1 + s * bf A⁻¹ w w)) • (A * vecMulVec (A⁻¹ *ᵥ w) (A⁻¹ *ᵥ w)) + (-s / (1 + s * bf A⁻¹ w w)) • s • vecMulVec w ((w ⬝ᵥ A⁻¹ *ᵥ w) • A⁻¹ *ᵥ w)) = 1
  simp only [mul_vecMulVec, vecMulVec_mul, t, mulVec_mulVec, m, one_mulVec]
  --> ⊢ 1 + s • vecMulVec w (A⁻¹ *ᵥ w) + ((-s / (1 + s * bf A⁻¹ w w)) • vecMulVec w (A⁻¹ *ᵥ w) + …) = 1
  rw [← bf]
  --> ⊢ 1 + s • vecMulVec w (A⁻¹ *ᵥ w) + (… + (-s / (1 + s * bf A⁻¹ w w)) • s • vecMulVec w (bf A⁻¹ w w • A⁻¹ *ᵥ w)) = 1
  ext i j; simp [vecMulVec]; field_simp; /-> i j : Fin 3  ⊢ (1 i j + s * w i * (A⁻¹ *ᵥ w) j) * (1 + s * bf A⁻¹ w w) + s * w i * (A⁻¹ *ᵥ w) j * (-1 + -(s * bf A⁻¹ w w)) = 1 i j * (1 + s * bf A⁻¹ w w) -/ ring
lemma J_up {A : M3} (h : A.PosDef) (s : ℝ) (w) : J (A + s • oo w) = J A / √(1 + s * bf A⁻¹ w w)^3 := by
  rw [J, J, det_up h, sqrt_mul h.det_pos.le]; /-> ⊢ c0 / (√(det A) * √(1 + s * bf A⁻¹ w w)) ^ 3 = c0 / √(det A) ^ 3 / √(1 + s * bf A⁻¹ w w) ^ 3 -/ ring
def K (v : V3) (p : X) : ℝ := ∫ u in Ioo (0:ℝ) 1, exp (u^2 * Q (oo v) p)
lemma subst1 {h : ℝ → ℝ} (c : Continuous h) (p : ∀ u, 0 ≤ h u) {σ : ℝ} (s0 : 0 < σ) :
    HI (volume.restrict (Ioi 0)) (fun s => h (s * √σ / √(1+s^2*σ)) / √(1+s^2*σ)^3) ((∫ u in Ioo (0:ℝ) 1, h u) / √σ) := by
  have F (u) := (c.integral_hasStrictDerivAt 0 u).hasDerivAt
  --> F : ∀ (u : ℝ), HasDerivAt (fun u => ∫ (x : ℝ) in 0..u, h x) (h u) u
  have r := sqrt_pos.2 s0
  --> r : 0 < √σ
  have d : ∀ s ∈ Ici (0:ℝ), HasDerivAt (fun s => ∫ u in (0:ℝ)..sin (arctan (s * √σ)), h u) (√σ * (h (s * √σ / √(1+s^2*σ)) / √(1+s^2*σ)^3)) s := by
    intro s _
    --> s : ℝ;  a✝ : s ∈ Ici 0
    refine ((F _).comp s ((hasDerivAt_id' s).mul_const √σ).arctan.sin).congr_deriv ?_
    --> ⊢ h (sin (arctan (s * √σ))) * (cos (arctan (s * √σ)) * (1 / (1 + (s * √σ) ^ 2) * (1 * √σ))) = √σ * …
    rw [sin_arctan, cos_arctan, mul_pow, sq_sqrt s0.le, pow_succ _ 2, sq_sqrt (by positivity)]
    --> ⊢ h (s * √σ / √(1 + s ^ 2 * σ)) * (1 / √(1 + s ^ 2 * σ) * (1 / (1 + s ^ 2 * σ) * (1 * √σ))) = √σ * (h (s * √σ / √(1 + s ^ 2 * σ)) / ((1 + s ^ 2 * σ) * √(1 + s ^ 2 * σ)))
    field_simp
  have l := ((F _).continuousAt.comp continuous_sin.continuousAt).tendsto.comp
    ((tendsto_arctan_atTop.mono_right nhdsWithin_le_nhds).comp (tendsto_id.atTop_mul_const r))
  --> l : Tendsto (((fun u => ∫ (x : ℝ) in 0..u, h x) ∘ sin) ∘ arctan ∘ fun x => id x * √σ) atTop (𝓝 (((fun u => ∫ (x : ℝ) in 0..u, h x) ∘ sin) (π / 2)))
  have n : ∀ s ∈ Ioi (0:ℝ), 0 ≤ √σ * (h (s * √σ / √(1+s^2*σ)) / √(1+s^2*σ)^3) := fun s _ =>
    mul_nonneg r.le (div_nonneg (p _) (by positivity))
  refine (HI.mul ⟨integrableOn_Ioi_deriv_of_nonneg' d n l, integral_Ioi_of_hasDerivAt_of_nonneg' d n l⟩ (√σ)⁻¹).cg (fun s => by field_simp) ?_
  --> ⊢ (√σ)⁻¹ * (((fun u => ∫ (x : ℝ) in 0..u, h x) ∘ sin) (π / 2) - ∫ (u : ℝ) in 0..sin (arctan (0 * √σ)), h u) = (∫ (u : ℝ) in Ioo 0 1, h u) / √σ
  simp only [Function.comp, sin_pi_div_two]
  --> ⊢ (√σ)⁻¹ * ((∫ (x : ℝ) in 0..1, h x) - ∫ (x : ℝ) in 0..sin (arctan (0 * √σ)), h x) = (∫ (x : ℝ) in Ioo 0 1, h x) / √σ
  simp [intervalIntegral.integral_of_le, integral_Ioc_eq_integral_Ioo, div_eq_inv_mul]
def rr (w : V3) (x : X) : ℝ := √(Q (oo w) x)
def vv (B : M3) (w : V3) : V3 := (√(bf B w w))⁻¹ • B *ᵥ w
lemma oo_smul (s : ℝ) (w) : oo (s • w) = s^2 • oo w := by ext; simp [oo, vecMulVec]; /-> i✝ j✝ : Fin 3  ⊢ s * w i✝ * (s * w j✝) = s ^ 2 * (w i✝ * w j✝) -/ ring
lemma Ft_coul {A : M3} (h : A.PosDef) {w} (w0 : w ≠ 0) (p) :
    HI volume (fun x => cos (2 * ip p x) * (ga A x / rr w x)) (J A * ga A⁻¹ p * (2 / √π / √(bf A⁻¹ w w) * K (vv A⁻¹ w) p)) := by
  have s0 := bf_pos h.inv w0
  --> s0 : 0 < bf A⁻¹ w w
  have k (s : ℝ) : 0 < 1 + s^2 * bf A⁻¹ w w := by positivity
  have c : Continuous fun z : ℝ × X => ga (A + z.1^2 • oo w) z.2 := by simp only [ga_add, ga_smul]; /-> ⊢ Continuous fun z => ga A z.2 * rexp (-z.1 ^ 2 * Q (oo w) z.2) -/ fun_prop
  have i := ton0 (f := fun s => ga (A + s^2 • oo w)) (F := fun s => J (A + s^2 • oo w)) (measurableSet_Ioi (a := 0)) (fun s _ => ga_hi (pd_up h (k s)))
    (by simp only [J_up h]; exact (subst1 (h := fun _ => J A) continuous_const (fun _ => (J_pos h).le) s0).1) c (fun _ _ => (ga_pos _ _).le)
  --> i : Integrable (Function.uncurry fun s => ga (A + s ^ 2 • oo w)) ((volume.restrict (Ioi 0)).prod volume)
  have j : Integrable (Function.uncurry fun (s:ℝ) x => cos (2 * ip p x) * ga (A + s^2 • oo w) x) ((volume.restrict (Ioi 0)).prod volume) :=
    by
    unfold Function.uncurry at i ⊢
    --> i : Integrable (fun a => (fun s => ga (A + s ^ 2 • oo w)) a.1 a.2) ((volume.restrict (Ioi 0)).prod volume)
    --> ⊢ Integrable (fun a => (fun s x => …) a.1 a.2) …
    exact i.bdd_mul (f := fun z : ℝ × X => cos (2 * ip p z.2)) (c := 1) (Continuous.aestronglyMeasurable (by fun_prop)) (.of_forall fun _ => abs_cos_le_one _)
  refine (HI.mul ⟨j.integral_prod_right, (integral_integral_swap j).symm⟩ (2/√π)).cg (fun x => ?_) ?_
  --> x : X
  --> ⊢ 2 / √π * ∫ (x_1 : ℝ) in Ioi 0, Function.uncurry (fun s x => cos (2 * ip p x) * ga (A + s ^ 2 • oo w) x) (x_1, x) = …
  · have e (s : ℝ) : -s^2 * Q (oo w) x = -Q (oo w) x * s^2 := by ring
    simp only [Function.uncurry, ga_add, ga_smul, integral_const_mul, e, integral_gaussian_Ioi, sqrt_div pi_pos.le, rr]
    --> ⊢ 2 / √π * (cos (2 * ip p x) * (ga A x * (√π / √(Q (oo w) x) / 2))) = cos (2 * ip p x) * (ga A x / √(Q (oo w) x))
    field_simp
  --> ⊢ 2 / √π * ∫ (x : ℝ) in Ioi 0, ∫ (y : X), cos (2 * ip p y) * ga (A + x ^ 2 • oo w) y = J A * ga A⁻¹ p * …
  · have := (((subst1 (h := fun u => exp (u^2 * Q (oo (vv A⁻¹ w)) p)) (by fun_prop) (fun _ => (exp_pos _).le) s0).mul (J A * ga A⁻¹ p)).cg
      (g := fun s => Ft (ga (A + s^2 • oo w)) p) (fun s => ?_) rfl).2
    --> this : ∫ (x : ℝ) in Ioi 0, (fun s => Ft (ga (A + s ^ 2 • oo w)) p) x = J A * ga A⁻¹ p * ((∫ (u : ℝ) in Ioo 0 1, rexp (u ^ 2 * Q (oo (vv A⁻¹ w)) p)) / √(bf A⁻¹ w w))
    · unfold Ft at this; rw [this, K]; /-> this : ∫ (x : ℝ) in Ioi 0, (fun s => ∫ (x : X), cos (2 * ip p x) * ga (A + s ^ 2 • oo w) x) x = …  ⊢ 2 / √π * (J A * ga A⁻¹ p * ((∫ (u : ℝ) in Ioo 0 1, rexp (u ^ 2 * Q (oo (vv A⁻¹ w)) p)) / √(bf A⁻¹ w w))) = J A * ga A⁻¹ p * (2 / √π / √(bf A⁻¹ w w) * ∫ (u : ℝ) in Ioo 0 1, rexp (u ^ 2 * Q (oo (vv A⁻¹ w)) p)) -/ ring
    --> s : ℝ
    --> ⊢ J A * ga A⁻¹ p * (rexp ((s * √(bf A⁻¹ w w) / √(1 + s ^ 2 * bf A⁻¹ w w)) ^ 2 * Q (oo (vv A⁻¹ w)) p) / √(1 + s ^ 2 * bf A⁻¹ w w) ^ 3) = Ft (ga (A + s ^ 2 • oo w)) p
    rw [Ft_ga (pd_up h (k s)), J_up h, inv_up h (k s), ga_add, ga_smul, vv, oo_smul, Q_smul, div_pow, sq_sqrt (k s).le]
    --> ⊢ J A * ga A⁻¹ p * (rexp ((s * √(bf A⁻¹ w w)) ^ 2 / (1 + s ^ 2 * bf A⁻¹ w w) * ((√(bf A⁻¹ w w))⁻¹ ^ 2 * Q (oo (A⁻¹ *ᵥ w)) p)) / √(1 + s ^ 2 * bf A⁻¹ w w) ^ 3) = J A / √(1 + s ^ 2 * bf A⁻¹ w w) ^ 3 * (ga A⁻¹ p * rexp (-(-s ^ 2 / (1 + s ^ 2 * bf A⁻¹ w w)) * Q (oo (A⁻¹ *ᵥ w)) p))
    field_simp
lemma coul_int {A : M3} (h : A.PosDef) {w} (w0 : w ≠ 0) : Integrable fun x => ga A x / rr w x := by
  simpa [ip] using (Ft_coul h w0 0).1
lemma rr_ae {w : V3} (w0 : w ≠ 0) : ∀ᵐ x : X, 0 < Q (oo w) x := by
  let l : X →ₗ[ℝ] ℝ := ∑ i, w i • EuclideanSpace.projₗ (i,0)
  have : LinearMap.ker l ≠ ⊤ := fun h => w0 (funext fun i => by
    --> h : l.ker = ⊤;  i : Fin 3  ⊢ w i = 0 i
    simpa [l] using LinearMap.congr_fun (LinearMap.ker_eq_top.1 h) (EuclideanSpace.single (i,0) 1))
  filter_upwards [measure_eq_zero_iff_ae_notMem.1 (Measure.addHaar_submodule volume _ this)] with x hx
  --> x : X;  hx : x ∉ ↑l.ker
  rw [Q_oo]
  --> ⊢ 0 < ∑ k, (∑ i, w i * x.ofLp (i, k)) ^ 2
  exact Finset.sum_pos' (fun _ _ => sq_nonneg _) ⟨0, by simp, sq_pos_iff.2 (by simpa [l] using hx)⟩
lemma hardy_int {w} (w0 : w ≠ 0) : Integrable fun x => ga 1 x / Q (oo w) x := by
  have h : (1:M3).PosDef := .one
  have s0 := bf_pos h.inv w0
  --> s0 : 0 < bf 1⁻¹ w w
  have i := ton0 (measurableSet_Ioi (a := 0)) (fun s (hs : 0 < s) => ga_hi (pd_up (s := s) (w := w) h (by positivity)))
    ?_ (by simp only [ga_add, ga_smul]; fun_prop) (fun _ _ => (ga_pos _ _).le)
  --> i : Integrable (Function.uncurry fun s => ga (1 + s • oo w)) ((volume.restrict (Ioi 0)).prod volume)
  · refine i.integral_prod_right.congr ?_
    --> ⊢ (fun y => ∫ (x : ℝ) in Ioi 0, Function.uncurry (fun s => ga (1 + s • oo w)) (x, y)) =ᵐ[volume] fun x => ga 1 x / Q (oo w) x
    filter_upwards [rr_ae w0] with x hx
    --> x : X;  hx : 0 < Q (oo w) x
    --> ⊢ ∫ (x_1 : ℝ) in Ioi 0, Function.uncurry (fun s => ga (1 + s • oo w)) (x_1, x) = ga 1 x / Q (oo w) x
    have e (s : ℝ) : ga (s • oo w) x = exp (-Q (oo w) x * s) := by rw [ga_smul]; /-> ⊢ rexp (-s * Q (oo w) x) = rexp (-Q (oo w) x * s) -/ ring_nf
    simp only [Function.uncurry, ga_add, integral_const_mul, e, integral_exp_mul_Ioi (neg_neg_of_pos hx)]
    --> ⊢ ga 1 x * (-rexp (-Q (oo w) x * 0) / -Q (oo w) x) = ga 1 x / Q (oo w) x
    simp [div_eq_mul_inv]
  --> ⊢ IntegrableOn (fun s => J (1 + s • oo w)) (Ioi 0) volume
  simp only [J_up h]
  --> ⊢ IntegrableOn (fun s => J 1 / √(1 + s * bf 1⁻¹ w w) ^ 3) (Ioi 0) volume
  refine (integrableOn_Ioi_comp_mul_right_iff (fun s => J 1 / √(1+s)^3) 0 s0).2 ?_
  --> ⊢ IntegrableOn (fun s => J 1 / √(1 + s) ^ 3) (Ioi (0 * bf 1⁻¹ w w)) volume
  refine ((integrable_one_add_norm (E := ℝ) (r := 3/2) (by norm_num)).const_mul (J 1)).integrableOn.congr_fun (fun s hs => ?_) measurableSet_Ioi
  --> s : ℝ;  hs : s ∈ Ioi (0 * bf 1⁻¹ w w)
  --> ⊢ (fun x => J 1 * (1 + ‖x‖) ^ (-(3 / 2))) s = J 1 / √(1 + s) ^ 3
  have z : 0 < s := by simpa using hs
  simp only [Real.norm_of_nonneg z.le]
  --> ⊢ J 1 * (1 + s) ^ (-(3 / 2)) = J 1 / √(1 + s) ^ 3
  rw [rpow_neg (by positivity), rpow_div_two_eq_sqrt _ (by positivity)]; /-> ⊢ J 1 * (√(1 + s) ^ 3)⁻¹ = J 1 / √(1 + s) ^ 3 -/ norm_cast
end S
end
noncomputable section
namespace S
open Real Set Filter Topology Matrix
lemma ftc {F f : ℝ → ℝ} (c : ContinuousOn F (Icc 0 1)) (d : ∀ u ∈ Ioo (0:ℝ) 1, HasDerivAt F (f u) u)
    (p : ∀ u ∈ Ioo (0:ℝ) 1, 0 ≤ f u) : HI (volume.restrict (Ioo 0 1)) f (F 1 - F 0) := by
  have i := intervalIntegral.integrableOn_deriv_of_nonneg c d p
  --> i : IntegrableOn f (Ioc 0 1) volume
  refine ⟨i.mono_set Ioo_subset_Ioc_self, ?_⟩
  --> ⊢ ∫ (x : ℝ) in Ioo 0 1, f x = F 1 - F 0
  rw [← integral_Ioc_eq_integral_Ioo, ← intervalIntegral.integral_of_le zero_le_one]
  --> ⊢ ∫ (x : ℝ) in 0..1, f x = F 1 - F 0
  exact intervalIntegral.integral_eq_sub_of_hasDerivAt_of_le zero_le_one c d ((intervalIntegrable_iff_integrableOn_Ioc_of_le zero_le_one).2 i)
lemma K_nn (v p) : 0 ≤ K v p := integral_nonneg fun _ => (exp_pos _).le
@[fun_prop] lemma K_c (v) : Continuous (K v) := by
  unfold K; simp only [← integral_Icc_eq_integral_Ioo]
  --> ⊢ Continuous fun p => ∫ (u : ℝ) in Icc 0 1, rexp (u ^ 2 * Q (oo v) p)
  exact continuous_parametric_integral_of_continuous (by fun_prop) isCompact_Icc
lemma withK {C : M3} {v} {g : X → ℝ} (gc : Continuous g) (gp : ∀ x, 0 ≤ g x) {F : ℝ → ℝ} (c : ContinuousOn F (Icc 0 1))
    (d : ∀ u ∈ Ioo (0:ℝ) 1, ∃ a, HI volume (fun x => g x * ga (C + (-u^2) • oo v) x) a ∧ HasDerivAt F a u) :
    HI volume (fun x => g x * K v x * ga C x) (F 1 - F 0) := by
  choose! f a b using d
  --> f : ℝ → ℝ;  a : ∀ u ∈ Ioo 0 1, HI volume (fun x => g x * ga (C + -u ^ 2 • oo v) x) (f u)
  --> b : ∀ u ∈ Ioo 0 1, HasDerivAt F (f u) u
  have p (u : ℝ) (x) : 0 ≤ g x * ga (C + (-u^2) • oo v) x := mul_nonneg (gp x) (ga_pos _ _).le
  refine (ton measurableSet_Ioo a (ftc c b fun u hu => (a u hu).2 ▸ integral_nonneg (p u)) ?_ p).cg (fun x => ?_) rfl
  --> ⊢ Continuous fun z => g z.2 * ga (C + -z.1 ^ 2 • oo v) z.2
  · simp only [ga_add, ga_smul]; /-> ⊢ Continuous fun z => g z.2 * (ga C z.2 * rexp (- -z.1 ^ 2 * Q (oo v) z.2)) -/ fun_prop
  --> x : X  ⊢ ∫ (u : ℝ) in Ioo 0 1, g x * ga (C + -u ^ 2 • oo v) x = g x * K v x * ga C x
  · simp only [ga_add, ga_smul, integral_const_mul, neg_neg, K]; /-> ⊢ g x * (ga C x * ∫ (a : ℝ) in Ioo 0 1, rexp (a ^ 2 * Q (oo v) x)) = (g x * ∫ (a : ℝ) in Ioo 0 1, rexp (a ^ 2 * Q (oo v) x)) * ga C x -/ ring
lemma upos {a u : ℝ} (h : a < 1) (hu : u ∈ Icc (0:ℝ) 1) : 0 < 1 + -u^2 * a := by
  have : u^2 ≤ 1 := pow_le_one₀ hu.1 hu.2
  rcases le_total 0 a with z | z <;> nlinarith [sq_nonneg u]
def zz (a u : ℝ) : ℝ := u / √(1 + -u^2*a)
lemma zz_d {a u : ℝ} (h : a < 1) (hu : u ∈ Icc (0:ℝ) 1) : HasDerivAt (zz a) (1 / √(1 + -u^2*a)^3) u := by
  have p := upos h hu
  --> p : 0 < 1 + -u ^ 2 * a
  have s := sqrt_pos.2 p
  --> s : 0 < √(1 + -u ^ 2 * a)
  refine ((hasDerivAt_id' u).div ((((hasDerivAt_pow 2 u).fun_neg.mul_const a).const_add 1).sqrt p.ne') s.ne').congr_deriv ?_
  --> ⊢ (1 * √(1 + -u ^ 2 * a) - u * (-(↑2 * u ^ (2 - 1)) * a / (2 * √(1 + -u ^ 2 * a)))) / √(1 + -u ^ 2 * a) ^ 2 = 1 / √(1 + -u ^ 2 * a) ^ 3
  have e := sq_sqrt p.le
  --> e : √(1 + -u ^ 2 * a) ^ 2 = 1 + -u ^ 2 * a
  generalize √(1 + -u^2*a) = t at *
  --> t : ℝ;  s : 0 < t;  e : t ^ 2 = 1 + -u ^ 2 * a
  --> ⊢ (1 * t - u * (-(↑2 * u ^ (2 - 1)) * a / (2 * t))) / t ^ 2 = 1 / t ^ 3
  norm_num; field_simp; /-> ⊢ t ^ 2 - -(u ^ 2 * a) = 1 -/ linarith
lemma zz_c {a : ℝ} (h : a < 1) : ContinuousOn (zz a) (Icc 0 1) := fun _ hu => (zz_d h hu).continuousAt.continuousWithinAt
def zf (D : M3) (v : V3) : ℝ := 1 / √(1 - bf D v v)
lemma zz1 (D v) : zz (bf D v v) 1 = zf D v := by simp [zz, zf, sub_eq_add_neg]
lemma zz0 (a) : zz a 0 = 0 := by simp [zz]
lemma I_K {C : M3} (h : C.PosDef) {v} (a : bf C⁻¹ v v < 1) : HI volume (fun x => K v x * ga C x) (J C * zf C⁻¹ v) := by
  refine (withK (C := C) (v := v) (g := fun _ => 1) continuous_const (by simp) ((zz_c a).const_mul (J C)) fun u hu => ?_).cg (by simp) (by simp [zz1, zz0])
  --> u : ℝ;  hu : u ∈ Ioo 0 1
  --> ⊢ ∃ a, HI volume (fun x => 1 * ga (C + -u ^ 2 • oo v) x) a ∧ HasDerivAt (fun x => J C * zz (bf C⁻¹ v v) x) a u
  replace hu := Ioo_subset_Icc_self hu
  --> hu : u ∈ Icc 0 1
  exact ⟨_, (ga_hi (pd_up h (upos a hu))).mul 1, ((zz_d a hu).const_mul _).congr_deriv (by rw [J_up h]; /-> ⊢ J C * (1 / √(1 + -u ^ 2 * bf C⁻¹ v v) ^ 3) = 1 * (J C / √(1 + -u ^ 2 * bf C⁻¹ v v) ^ 3) -/ ring)⟩
def asn (r : ℝ) : ℝ := if r = 0 then 1 else arcsin r / r
lemma I_KK {C : M3} (h : C.PosDef) {v w} (a : bf C⁻¹ v v < 1) (b : bf C⁻¹ w w < 1)
    (k : ∀ u ∈ Ioo (0:ℝ) 1, bf (C + (-u^2) • oo v)⁻¹ w w < 1) :
    HI volume (fun x => K w x * K v x * ga C x) (J C * (zf C⁻¹ w * zf C⁻¹ v * asn (bf C⁻¹ w v * (zf C⁻¹ w * zf C⁻¹ v)))) := by
  set g := bf C⁻¹ w v with hg
  --> ⊢ HI volume (fun x => K w x * K v x * ga C x) (J C * (zf C⁻¹ w * zf C⁻¹ v * asn (g * (zf C⁻¹ w * zf C⁻¹ v))))
  have A : Continuous (fun z => z * asn (g*z)) ∧ ∀ z, 0 < 1 - (g*z)^2 → HasDerivAt (fun z => z * asn (g*z)) (1/√(1-(g*z)^2)) z := by
    by_cases g0 : g = 0
    --> g0 : g = 0
    · simp [g0, asn, hasDerivAt_id', continuous_id']
    --> g0 : ¬g = 0
    have e (z) : z * asn (g*z) = arcsin (g*z) / g := by
      by_cases z0 : z = 0 <;> simp [asn, z0, g0]; /-> z0 : ¬z = 0  ⊢ z * (arcsin (g * z) / (g * z)) = arcsin (g * z) / g -/ field_simp
    simp only [e]
    --> ⊢ (Continuous fun z => arcsin (g * z) / g) ∧ ∀ (z : ℝ), 0 < 1 - (g * z) ^ 2 → HasDerivAt (fun z => arcsin (g * z) / g) (1 / √(1 - (g * z) ^ 2)) z
    refine ⟨by fun_prop, fun z hz => ?_⟩
    --> z : ℝ;  hz : 0 < 1 - (g * z) ^ 2
    exact (((hasDerivAt_arcsin (x := g*z) (by intro e; simp [e] at hz) (by intro e; simp [e] at hz)).comp z ((hasDerivAt_id' z).const_mul g)).div_const g).congr_deriv (by field_simp)
  refine (withK (C := C) (v := v) (K_c w) (K_nn w) ((A.1.comp_continuousOn ((zz_c a).const_mul (zf C⁻¹ w))).const_mul (J C)) fun u hu => ?_).cg (by simp) (by simp [zz1, zz0])
  --> u : ℝ;  hu : u ∈ Ioo 0 1
  --> ⊢ ∃ a, HI volume (fun x => K w x * ga (C + -u ^ 2 • oo v) x) a ∧ HasDerivAt (fun x => J C * ((fun z => z * asn (g * z)) ∘ fun x => zf C⁻¹ w * zz (bf C⁻¹ v v) x) x) a u
  have hv := Ioo_subset_Icc_self hu
  --> hv : u ∈ Icc 0 1
  have p := upos a hv
  --> p : 0 < 1 + -u ^ 2 * bf C⁻¹ v v
  have b' := sub_pos.2 b
  --> b' : 0 < 1 - bf C⁻¹ w w
  have e : 1 - bf (C + (-u^2) • oo v)⁻¹ w w = (1 - bf C⁻¹ w w) * (1 - (g * (zf C⁻¹ w * zz (bf C⁻¹ v v) u))^2) := by
    rw [inv_up h p, bf_up, ← bf, ← hg]
    --> ⊢ 1 - (bf C⁻¹ w w + - -u ^ 2 / (1 + -u ^ 2 * bf C⁻¹ v v) * g ^ 2) = …
    simp only [zf, zz, mul_pow, div_pow, sq_sqrt p.le, sq_sqrt b'.le]
    --> ⊢ … = (1 - bf C⁻¹ w w) * (1 - g ^ 2 * (1 ^ 2 / (1 - bf C⁻¹ w w) * (u ^ 2 / (1 + -u ^ 2 * bf C⁻¹ v v))))
    generalize 1 + -u^2 * bf C⁻¹ v v = t at p
    --> t : ℝ;  p : 0 < t
    --> ⊢ 1 - (bf C⁻¹ w w + - -u ^ 2 / t * g ^ 2) = (1 - bf C⁻¹ w w) * (1 - g ^ 2 * (1 ^ 2 / (1 - bf C⁻¹ w w) * (u ^ 2 / t)))
    field_simp; /-> ⊢ t - (bf C⁻¹ w w * t + u ^ 2 * g ^ 2) = t * (1 - bf C⁻¹ w w) - u ^ 2 * g ^ 2 -/ ring
  refine ⟨_, I_K (pd_up h p) (k u hu), (((A.2 _ (pos_of_mul_pos_right (e ▸ sub_pos.2 (k u hu)) b'.le)).comp u ((zz_d a hv).const_mul (zf C⁻¹ w))).const_mul (J C)).congr_deriv ?_⟩
  --> ⊢ J C * (1 / √(1 - (g * (zf C⁻¹ w * zz (bf C⁻¹ v v) u)) ^ 2) * (zf C⁻¹ w * (1 / √(1 + -u ^ 2 * bf C⁻¹ v v) ^ 3))) = J (C + -u ^ 2 • oo v) * zf (C + -u ^ 2 • oo v)⁻¹ w
  rw [J_up h, zf.eq_1 (C + _)⁻¹, e, sqrt_mul b'.le]
  --> ⊢ … = J C / √(1 + -u ^ 2 * bf C⁻¹ v v) ^ 3 * (1 / (√(1 - bf C⁻¹ w w) * √(1 - (g * (zf C⁻¹ w * zz (bf C⁻¹ v v) u)) ^ 2)))
  simp only [zf]; /-> ⊢ J C * (1 / √(1 - (g * (1 / √(1 - bf C⁻¹ w w) * zz (bf C⁻¹ v v) u)) ^ 2) * (1 / √(1 - bf C⁻¹ w w) * …)) = … * (1 / (√(1 - bf C⁻¹ w w) * √(1 - (g * (1 / √(1 - bf C⁻¹ w w) * zz (bf C⁻¹ v v) u)) ^ 2))) -/ ring
lemma mom {C G : M3} (h : C.PosDef) (hG : G.PosSemidef) {g : X → ℝ} (gc : Continuous g) (gp : ∀ x, 0 ≤ g x)
    {F : M3 → ℝ} (k : ∀ C : M3, C.PosDef → HI volume (fun x => g x * ga C x) (F C)) {a}
    (d : HasDerivAt (fun t : ℝ => F (C + t • G)) (-a) 0) : HI volume (fun x => Q G x * g x * ga C x) a := by
  have ev : ∀ᶠ t : ℝ in 𝓝 0, (C + t • G).PosDef := by
    have := (isCompact_sphere (0:V3) 1).eventually_forall_of_forall_eventually (x₀ := (0:ℝ)) (P := fun t v => 0 < bf (C + t • G) v v) fun v hv =>
      continuousAt_const.eventually_lt (Continuous.continuousAt (by unfold bf; fun_prop)) (by simpa using bf_pos h (v := v) (by rintro rfl; /-> hv : 0 ∈ Metric.sphere 0 1  ⊢ False -/ simp at hv))
    --> this : ∀ᶠ (x : ℝ) in 𝓝 0, ∀ y ∈ Metric.sphere 0 1, 0 < bf (C + x • G) y y
    filter_upwards [this] with t ht
    --> t : ℝ;  ht : ∀ y ∈ Metric.sphere 0 1, 0 < bf (C + t • G) y y
    refine .of_dotProduct_mulVec_pos (h.1.add (hG.1.smul (IsSelfAdjoint.all t))) fun v hv => ?_
    --> v : Fin 3 → ℝ;  hv : v ≠ 0  ⊢ 0 < star v ⬝ᵥ (C + t • G) *ᵥ v
    simpa [bf, mulVec_smul, hv] using ht (‖v‖⁻¹ • v) (by simp [norm_smul, hv])
  replace ev := (continuous_neg.tendsto' (0:ℝ) 0 (by simp)).eventually ev
  --> ev : ∀ᶠ (x : ℝ) in 𝓝 0, PosDef (C + -x • G)
  let w : X → NNReal := fun x => (g x * ga C x).toNNReal
  have wm : Measurable w := Continuous.measurable (by fun_prop)
  have we (x) (y : ℝ) : w x • y = g x * ga C x * y := by
    rw [NNReal.smul_def, Real.coe_toNNReal _ (mul_nonneg (gp x) (ga_pos _ _).le)]; /-> ⊢ (g x * ga C x) • y = g x * ga C x * y -/ rfl
  have i : 0 ∈ interior (ProbabilityTheory.integrableExpSet (Q G) (volume.withDensity fun x => w x)) := by
    rw [mem_interior_iff_mem_nhds]
    --> ⊢ ProbabilityTheory.integrableExpSet (Q G) (volume.withDensity fun x => ↑(w x)) ∈ 𝓝 0
    filter_upwards [ev] with t ht
    --> t : ℝ;  ht : PosDef (C + -t • G)
    --> ⊢ t ∈ ProbabilityTheory.integrableExpSet (Q G) (volume.withDensity fun x => ↑(w x))
    refine (integrable_withDensity_iff_integrable_smul wm).2 ?_
    --> ⊢ Integrable (fun x => w x • rexp (t * Q G x)) volume
    simpa only [we, ga_add, ga_smul, neg_neg, mul_assoc] using (k _ ht).1
  have d1 := ProbabilityTheory.hasDerivAt_mgf i
  --> d1 : HasDerivAt (ProbabilityTheory.mgf (Q G) (volume.withDensity fun x => ↑(w x))) (∫ (x : X), (fun ω => Q G ω * rexp (0 * Q G ω)) x ∂volume.withDensity fun x => ↑(w x)) 0
  have d2 := (d.comp_of_eq 0 (hasDerivAt_neg' (0:ℝ)) (by simp)).congr_of_eventuallyEq (f₁ := ProbabilityTheory.mgf (Q G) (volume.withDensity fun x => w x)) (by
    --> ⊢ ProbabilityTheory.mgf (Q G) (volume.withDensity fun x => ↑(w x)) =ᶠ[𝓝 0] (fun t => F (C + t • G)) ∘ fun x => -x
    filter_upwards [ev] with t ht
    --> t : ℝ;  ht : PosDef (C + -t • G)
    --> ⊢ ProbabilityTheory.mgf (Q G) … t = ((fun t => F (C + t • G)) ∘ fun x => -x) t
    simpa only [ProbabilityTheory.mgf, integral_withDensity_eq_integral_smul wm, we, ga_add, ga_smul, neg_neg, mul_assoc, Function.comp] using (k _ ht).2)
  --> d2 : HasDerivAt (ProbabilityTheory.mgf (Q G) (volume.withDensity fun x => ↑(w x))) (-a * -1) 0
  refine HI.cg (a := a) ⟨(integrable_withDensity_iff_integrable_smul wm).1 (ProbabilityTheory.integrable_of_mem_interior_integrableExpSet i), ?_⟩ (fun x => by rw [we]; ring) rfl
  --> ⊢ ∫ (x : X), w x • Q G x = a
  simpa [integral_withDensity_eq_integral_smul wm] using d1.unique d2
lemma J_d {C : M3} (h : C.PosDef) (G : M3) : HasDerivAt (fun t : ℝ => J (C + t • G)) (-(J C * (3/2 * (C⁻¹*G).trace))) 0 := by
  have p := h.det_pos
  --> p : 0 < det C
  have e (t : ℝ) : (C + t • G).det = C.det + t * ((C.adjugate*G).trace + t * ((G.adjugate*C).trace + t * G.det)) := by
    simp only [Matrix.trace, Matrix.diag, Matrix.mul_apply]
    --> ⊢ det (C + t • G) = det C + t * (∑ i, ∑ j, adjugate C i j * G j i + t * (∑ i, ∑ j, adjugate G i j * C j i + t * det G))
    simp [det_fin_three, adjugate_fin_three, Fin.sum_univ_three]; ring
  have d : HasDerivAt (fun t : ℝ => (C + t • G).det) (√C.det^2 * (C⁻¹*G).trace) 0 := by
    simp only [e]
    --> ⊢ HasDerivAt (fun t => det C + t * ((adjugate C * G).trace + t * ((adjugate G * C).trace + t * det G))) (√(det C) ^ 2 * (C⁻¹ * G).trace) 0
    have i := hasDerivAt_id' (0:ℝ)
    --> i : HasDerivAt (fun x => x) 1 0
    refine ((i.fun_mul ((i.fun_mul ((i.mul_const _).const_add _)).const_add _)).const_add _).congr_deriv ?_
    --> ⊢ 1 * ((adjugate C * G).trace + 0 * ((adjugate G * C).trace + 0 * det G)) + 0 * (1 * ((adjugate G * C).trace + 0 * det G) + 0 * (1 * det G)) = √(det C) ^ 2 * (C⁻¹ * G).trace
    simp [sq_sqrt p.le, Matrix.inv_def, p.ne']
  refine ((hasDerivAt_const _ c0).fun_div ((d.sqrt (by simp [p.ne'])).fun_pow 3) (by simp; positivity)).congr_deriv ?_
  --> ⊢ (0 * √(det (C + 0 • G)) ^ 3 - c0 * (↑3 * √(det (C + 0 • G)) ^ (3 - 1) * (√(det C) ^ 2 * (C⁻¹ * G).trace / (2 * √(det (C + 0 • G)))))) / (√(det (C + 0 • G)) ^ 3) ^ 2 = -(J C * (3 / 2 * (C⁻¹ * G).trace))
  simp [J]; /-> ⊢ -(c0 * (3 * √(det C) ^ 2 * (√(det C) ^ 2 * (C⁻¹ * G).trace / (2 * √(det C))))) / (√(det C) ^ 3) ^ 2 = -(c0 / √(det C) ^ 3 * (3 / 2 * (C⁻¹ * G).trace)) -/ field_simp
lemma I_T {C G : M3} (h : C.PosDef) (hG : G.PosSemidef) : HI volume (fun x => Q G x * ga C x) (J C * (3/2 * (C⁻¹*G).trace)) := by
  simpa using mom h hG (g := fun _ => 1) continuous_const (by simp) (F := J) (fun C h => by simpa using ga_hi h) (J_d h G)
section
attribute [local instance] Matrix.linftyOpNormedRing Matrix.linftyOpNormedAlgebra
lemma tr_d {C : M3} (h : C.PosDef) (G : M3) : HasDerivAt (fun t : ℝ => ((C + t • G)⁻¹ * G).trace) (-(C⁻¹*G*(C⁻¹*G)).trace) 0 := by
  have d := (hasFDerivAt_ringInverse (𝕜 := ℝ) h.isUnit.unit).comp_hasDerivAt_of_eq 0 (((hasDerivAt_id' (0:ℝ)).smul_const G).const_add C) (by simp)
  --> d : HasDerivAt (Ring.inverse ∘ fun x => C + x • G) ((-((ContinuousLinearMap.mulLeftRight ℝ (Matrix (Fin 3) (Fin 3) ℝ)) ↑⋯.unit⁻¹) ↑⋯.unit⁻¹) (1 • G)) 0
  have := (LinearMap.toContinuousLinearMap ((Matrix.traceLinearMap (Fin 3) ℝ ℝ).comp (LinearMap.mulRight ℝ G))).hasFDerivAt.comp_hasDerivAt 0 d
  --> this : HasDerivAt (⇑(LinearMap.toContinuousLinearMap (traceLinearMap (Fin 3) ℝ ℝ ∘ₗ LinearMap.mulRight ℝ G)) ∘ Ring.inverse ∘ fun x => C + x • G) ((LinearMap.toContinuousLinearMap (traceLinearMap (Fin 3) ℝ ℝ ∘ₗ LinearMap.mulRight ℝ G)) ((-((ContinuousLinearMap.mulLeftRight ℝ (Matrix (Fin 3) (Fin 3) ℝ)) ↑⋯.unit⁻¹) ↑⋯.unit⁻¹) (1 • G))) 0
  simp only [nonsing_inv_eq_ringInverse (C + _)]
  --> ⊢ HasDerivAt (fun t => (Ring.inverse (C + t • G) * G).trace) (-(C⁻¹ * G * (C⁻¹ * G)).trace) 0
  refine HasDerivAt.congr_deriv this ?_
  --> ⊢ (LinearMap.toContinuousLinearMap (traceLinearMap (Fin 3) ℝ ℝ ∘ₗ LinearMap.mulRight ℝ G)) ((-((ContinuousLinearMap.mulLeftRight ℝ (Matrix (Fin 3) (Fin 3) ℝ)) ↑⋯.unit⁻¹) ↑⋯.unit⁻¹) (1 • G)) = -(C⁻¹ * G * (C⁻¹ * G)).trace
  change (-((↑h.isUnit.unit⁻¹ : M3) * ((1:ℝ) • G) * (↑h.isUnit.unit⁻¹ : M3)) * G).trace = _
  --> ⊢ (-(↑⋯.unit⁻¹ * 1 • G * ↑⋯.unit⁻¹) * G).trace = -(C⁻¹ * G * (C⁻¹ * G)).trace
  simp [mul_assoc]
end
lemma I_TT {C G : M3} (h : C.PosDef) (hG : G.PosSemidef) :
    HI volume (fun x => Q G x * Q G x * ga C x) (J C * ((3/2 * (C⁻¹*G).trace)^2 + 3/2 * (C⁻¹*G*(C⁻¹*G)).trace)) :=
  mom h hG (Q_c G) (Q_nn hG) (fun C h => I_T h hG) (((J_d h G).fun_mul ((tr_d h G).const_mul (3/2))).congr_deriv (by simp; /-> ⊢ -(J C * (3 / 2 * (C⁻¹ * G).trace) * (3 / 2 * (C⁻¹ * G).trace)) + -(J C * (3 / 2 * (C⁻¹ * G * (C⁻¹ * G)).trace)) = -(J C * ((3 / 2 * (C⁻¹ * G).trace) ^ 2 + 3 / 2 * (C⁻¹ * G * (C⁻¹ * G)).trace)) -/ ring))
lemma I_TK {C G : M3} (h : C.PosDef) (hG : G.PosSemidef) {v} (a : bf C⁻¹ v v < 1) :
    HI volume (fun x => Q G x * K v x * ga C x) (J C * (3/2 * (C⁻¹*G).trace * zf C⁻¹ v + bf G (C⁻¹ *ᵥ v) (C⁻¹ *ᵥ v) / 2 * zf C⁻¹ v ^3)) := by
  have d (u) (hu) := (((zz_d (u := u) a hu).const_mul (3/2 * (C⁻¹*G).trace)).fun_add (((zz_d a hu).fun_pow 3).const_mul (bf G (C⁻¹ *ᵥ v) (C⁻¹ *ᵥ v) / 2))).const_mul (J C)
  --> d : ∀ u ∈ Icc 0 1, HasDerivAt (fun y => J C * (3 / 2 * (C⁻¹ * G).trace * zz (bf C⁻¹ v v) y + bf G (C⁻¹ *ᵥ v) (C⁻¹ *ᵥ v) / 2 * zz (bf C⁻¹ v v) y ^ 3)) (J C * (3 / 2 * (C⁻¹ * G).trace * (1 / √(1 + -u ^ 2 * bf C⁻¹ v v) ^ 3) + bf G (C⁻¹ *ᵥ v) (C⁻¹ *ᵥ v) / 2 * (↑3 * zz (bf C⁻¹ v v) u ^ (3 - 1) * (1 / √(1 + -u ^ 2 * bf C⁻¹ v v) ^ 3)))) u
  refine (withK (C := C) (v := v) (Q_c G) (Q_nn hG) (fun u hu => (d u hu).continuousAt.continuousWithinAt) fun u hu => ?_).cg (by simp) (by simp [zz1, zz0])
  --> u : ℝ;  hu : u ∈ Ioo 0 1
  --> ⊢ ∃ a, HI volume (fun x => Q G x * ga (C + -u ^ 2 • oo v) x) a ∧ HasDerivAt (fun y => J C * (3 / 2 * (C⁻¹ * G).trace * zz (bf C⁻¹ v v) y + bf G (C⁻¹ *ᵥ v) (C⁻¹ *ᵥ v) / 2 * zz (bf C⁻¹ v v) y ^ 3)) a u
  replace hu := Ioo_subset_Icc_self hu
  --> hu : u ∈ Icc 0 1
  have p := upos a hu
  --> p : 0 < 1 + -u ^ 2 * bf C⁻¹ v v
  refine ⟨_, I_T (pd_up h p) hG, (d u hu).congr_deriv ?_⟩
  --> ⊢ J C * (3 / 2 * (C⁻¹ * G).trace * (1 / √(1 + -u ^ 2 * bf C⁻¹ v v) ^ 3) + bf G (C⁻¹ *ᵥ v) (C⁻¹ *ᵥ v) / 2 * (↑3 * zz (bf C⁻¹ v v) u ^ (3 - 1) * (1 / √(1 + -u ^ 2 * bf C⁻¹ v v) ^ 3))) = J (C + -u ^ 2 • oo v) * (3 / 2 * ((C + -u ^ 2 • oo v)⁻¹ * G).trace)
  have e (w) : (oo w * G).trace = bf G w w := by
    simp [Matrix.trace, Matrix.mul_apply, bf, dotProduct, mulVec, Fin.sum_univ_three, oo, vecMulVec]; /-> ⊢ w 0 * w 0 * G 0 0 + w 0 * w 1 * G 1 0 + w 0 * w 2 * G 2 0 + (w 1 * w 0 * G 0 1 + w 1 * w 1 * G 1 1 + w 1 * w 2 * G 2 1) + (w 2 * w 0 * G 0 2 + w 2 * w 1 * G 1 2 + w 2 * w 2 * G 2 2) = w 0 * (G 0 0 * w 0 + G 0 1 * w 1 + G 0 2 * w 2) + w 1 * (G 1 0 * w 0 + G 1 1 * w 1 + G 1 2 * w 2) + w 2 * (G 2 0 * w 0 + G 2 1 * w 1 + G 2 2 * w 2) -/ ring
  rw [J_up h, inv_up h p, add_mul, trace_add, Matrix.smul_mul, trace_smul, e, zz, div_pow, sq_sqrt p.le]
  --> ⊢ J C * (… + bf G (C⁻¹ *ᵥ v) (C⁻¹ *ᵥ v) / 2 * (↑3 * (u ^ (3 - 1) / (1 + -u ^ 2 * bf C⁻¹ v v)) * …)) = J C / √(1 + -u ^ 2 * bf C⁻¹ v v) ^ 3 * (3 / 2 * (trace (C⁻¹ * G) + (- -u ^ 2 / (1 + -u ^ 2 * bf C⁻¹ v v)) • bf G (C⁻¹ *ᵥ v) (C⁻¹ *ᵥ v)))
  simp only [smul_eq_mul]; push_cast; /-> ⊢ J C * (… + bf G (C⁻¹ *ᵥ v) (C⁻¹ *ᵥ v) / 2 * (3 * (u ^ 2 / (1 + -u ^ 2 * bf C⁻¹ v v)) * …)) = … * (3 / 2 * (trace (C⁻¹ * G) + - -u ^ 2 / (1 + -u ^ 2 * bf C⁻¹ v v) * bf G (C⁻¹ *ᵥ v) (C⁻¹ *ᵥ v))) -/ ring
lemma vv_psd {B : M3} (h : B.PosDef) {w} (w0 : w ≠ 0) : (B + (-1:ℝ) • oo (vv B w)).PosSemidef := by
  refine .of_dotProduct_mulVec_nonneg (h.1.add ((oo_psd _).1.smul (IsSelfAdjoint.all _))) fun v => ?_
  --> v : Fin 3 → ℝ  ⊢ 0 ≤ star v ⬝ᵥ (B + -1 • oo (vv B w)) *ᵥ v
  change 0 ≤ bf _ v v
  --> ⊢ 0 ≤ bf (B + -1 • oo (vv B w)) v v
  have p := bf_pos h w0
  --> p : 0 < bf B w w
  have := (div_le_iff₀ p).2 (bf_cs h.posSemidef v w)
  --> this : bf B v w ^ 2 / bf B w w ≤ bf B v v
  rw [bf_up, vv, dotProduct_smul, ← bf, smul_eq_mul, mul_pow, inv_pow, sq_sqrt p.le, inv_mul_eq_div]; /-> ⊢ 0 ≤ bf B v v + -1 * (bf B v w ^ 2 / bf B w w) -/ linarith
lemma lt1 {B R : M3} (h : B.PosDef) (r : R.PosDef) {w} (w0 : w ≠ 0) {C} (e : C = B + R) : bf C⁻¹ (vv B w) (vv B w) < 1 := by
  subst e
  --> ⊢ bf (B + R)⁻¹ (vv B w) (vv B w) < 1
  have := (PosDef.posSemidef_add (vv_psd h w0) r).det_pos
  --> this : 0 < (B + -1 • oo (vv B w) + R).det
  rw [add_right_comm, det_up (h.add r)] at this
  --> this : 0 < (B + R).det * (1 + -1 * bf (B + R)⁻¹ (vv B w) (vv B w))
  linarith [pos_of_mul_pos_right this (h.add r).det_pos.le]
def W : Fin 6 → V3 := ![![1,0,0],![0,1,0],![0,0,1],![1,-1,0],![1,0,-1],![0,1,-1]]
def ch : Fin 6 → ℝ := ![1,-1,-1,-1,-1,1]
lemma W0 (a) : W a ≠ 0 := by fin_cases a <;> simp [W]
def zc (B : M3) (a : Fin 6) : ℝ := ch a * (2 / √π / √(bf B (W a) (W a)))
def Res (G : M3) (l : ℝ) (B : M3) (p : X) : ℝ := (Q G p - l + ∑ a, zc B a * K (vv B (W a)) p) * ga B p
def pH (G : M3) (l : ℝ) (B D : M3) : ℝ := 3/2 * (D*G).trace - l + ∑ a, zc B a * zf D (vv B (W a))
def pX (G : M3) (l : ℝ) (B D : M3) : ℝ := ∑ a, zc B a * ((3/2 * (D*G).trace - l) * zf D (vv B (W a)) + bf G (D *ᵥ vv B (W a)) (D *ᵥ vv B (W a)) / 2 * zf D (vv B (W a))^3)
def pR (G : M3) (l : ℝ) (B B' D : M3) : ℝ := (3/2 * (D*G).trace - l)^2 + 3/2 * (D*G*(D*G)).trace + pX G l B D + pX G l B' D +
  ∑ a, ∑ b, zc B a * zc B' b * (zf D (vv B (W a)) * zf D (vv B' (W b)) * asn (bf D (vv B (W a)) (vv B' (W b)) * (zf D (vv B (W a)) * zf D (vv B' (W b)))))
lemma I_H {G B B' : M3} (hG : G.PosSemidef) (l) (h : B.PosDef) (h' : B'.PosDef) :
    HI volume (fun p => Res G l B p * ga B' p) (J (B+B') * pH G l B (B+B')⁻¹) := by
  have c := h.add h'
  --> c : (B + B').PosDef
  refine (((I_T c hG).add ((ga_hi c).mul (-l))).add (HI.su fun a => (I_K c (lt1 h h' (W0 a) rfl)).mul (zc B a))).cg (fun p => ?_) ?_
  --> p : X
  --> ⊢ Q G p * ga (B + B') p + -l * ga (B + B') p + ∑ i, zc B i * (K (vv B (W i)) p * ga (B + B') p) = Res G l B p * ga B' p
  all_goals simp only [Res, pH, ga_add, Fin.sum_univ_six]; ring
set_option maxHeartbeats 1000000 in
lemma I_R {G B B' : M3} (hG : G.PosSemidef) (l) (h : B.PosDef) (h' : B'.PosDef) {t : ℝ} (t0 : 0 ≤ t) :
    HI volume (fun p => Res G l B p * Res G l B' p * ga (t • G) p) (J (B+B'+t • G) * pR G l B B' (B+B'+t • G)⁻¹) := by
  have g := hG.smul t0
  --> g : (t • G).PosSemidef
  have c := (h.add h').add_posSemidef g
  --> c : (B + B' + t • G).PosDef
  have a1 (a) := lt1 h (h'.add_posSemidef g) (W0 a) (C := B+B'+t • G) (by abel)
  --> a1 : ∀ (a : Fin 6), bf (B + B' + t • G)⁻¹ (vv B (W a)) (vv B (W a)) < 1
  have a2 (a) := lt1 h' (h.add_posSemidef g) (W0 a) (C := B+B'+t • G) (by abel)
  --> a2 : ∀ (a : Fin 6), bf (B + B' + t • G)⁻¹ (vv B' (W a)) (vv B' (W a)) < 1
  have kk (a b) := I_KK c (a2 b) (a1 a) fun u hu => lt1 h
    (((h'.smul (a := 1-u^2) (by nlinarith [hu.1, hu.2])).add_posSemidef ((vv_psd h' (W0 b)).smul (sq_nonneg u))).add_posSemidef g) (W0 a) (by module)
  --> kk : ∀ (a b : Fin 6), HI volume (fun x => K (vv B (W a)) x * K (vv B' (W b)) x * ga (B + B' + t • G) x) (J (B + B' + t • G) * (zf (B + B' + t • G)⁻¹ (vv B (W a)) * zf (B + B' + t • G)⁻¹ (vv B' (W b)) * asn (bf (B + B' + t • G)⁻¹ (vv B (W a)) (vv B' (W b)) * (zf (B + B' + t • G)⁻¹ (vv B (W a)) * zf (B + B' + t • G)⁻¹ (vv B' (W b))))))
  have x {v} (a) := (I_TK c hG (v := v) a).add ((I_K c a).mul (-l))
  --> x : ∀ {v : V3}, bf (B + B' + t • G)⁻¹ v v < 1 → HI volume (fun x => Q G x * K v x * ga (B + B' + t • G) x + -l * (K v x * ga (B + B' + t • G) x)) (J (B + B' + t • G) * (3 / 2 * ((B + B' + t • G)⁻¹ * G).trace * zf (B + B' + t • G)⁻¹ v + bf G ((B + B' + t • G)⁻¹ *ᵥ v) ((B + B' + t • G)⁻¹ *ᵥ v) / 2 * zf (B + B' + t • G)⁻¹ v ^ 3) + -l * (J (B + B' + t • G) * zf (B + B' + t • G)⁻¹ v))
  refine ((((((I_TT c hG).add ((I_T c hG).mul (-2*l))).add ((ga_hi c).mul (l^2))).add (HI.su fun a => (x (a1 a)).mul (zc B a))).add
    (HI.su fun a => (x (a2 a)).mul (zc B' a))).add (HI.su fun a => HI.su fun b => (kk a b).mul (zc B a * zc B' b))).cg (fun p => ?_) ?_
  --> p : X  ⊢ (long)
  all_goals simp only [Res, pR, pX, ga_add, Fin.sum_univ_six]; ring
end S
end
noncomputable section
namespace S
open Real Set Filter Topology Matrix
abbrev SW := SchwartzMap X ℝ
abbrev Sm (f : X → ℝ) := ContDiff ℝ (⊤:ℕ∞) f
def Ev (f : X → ℝ) := ∀ x, f (-x) = f x
def dd (v : X) (f : X → ℝ) (x : X) : ℝ := fderiv ℝ f x v
def sd (v : X) (f : SW) : SW := LineDeriv.lineDerivOp v f
lemma sd_ap (v f x) : sd v f x = dd v f x := rfl
lemma ld {f : X → ℝ} {x} (h : DifferentiableAt ℝ f x) (v) : HasDerivAt (fun t : ℝ => f (x + t • v)) (dd v f x) 0 :=
  h.hasFDerivAt.hasLineDerivAt v
lemma Sm.df {f} (h : Sm f) (x) : DifferentiableAt ℝ f x := h.differentiable (by simp) x
lemma Sm.dc {f} (h : Sm f) (v) : Continuous (dd v f) := (h.continuous_fderiv (by simp)).clm_apply continuous_const
lemma dd_mul {f g : X → ℝ} {x} (h : DifferentiableAt ℝ f x) (k : DifferentiableAt ℝ g x) (v) :
    dd v (fun x => f x * g x) x = dd v f x * g x + f x * dd v g x := by
  simp [dd, fderiv_fun_mul h k]; /-> ⊢ f x * (fderiv ℝ g x) v + g x * (fderiv ℝ f x) v = (fderiv ℝ f x) v * g x + f x * (fderiv ℝ g x) v -/ ring
lemma imul {f : X → ℝ} (h : Integrable f) (w : SW) : Integrable fun x => f x * w x :=
  h.mul_bdd w.continuous.aestronglyMeasurable (.of_forall (w.norm_le_seminorm ℝ))
lemma coer {C : M3} (h : C.PosDef) : ∃ c > 0, ∀ x, c * ‖x‖^2 ≤ Q C x := by
  have := (isCompact_sphere (0:V3) 1).eventually_forall_of_forall_eventually (x₀ := (0:ℝ)) (P := fun t v => 0 < bf (C + t • 1) v v) fun v hv =>
    continuousAt_const.eventually_lt (Continuous.continuousAt (by unfold bf; fun_prop)) (by simpa using bf_pos h (v := v) (by rintro rfl; simp at hv))
  --> this : ∀ᶠ (x : ℝ) in 𝓝 0, ∀ y ∈ Metric.sphere 0 1, 0 < bf (C + x • 1) y y
  obtain ⟨t, t0, ht⟩ := this.exists_lt
  --> t : ℝ;  t0 : t < 0;  ht : ∀ y ∈ Metric.sphere 0 1, 0 < bf (C + t • 1) y y
  have : (C + t • 1).PosDef := by
    refine .of_dotProduct_mulVec_pos (h.1.add (isHermitian_one.smul (IsSelfAdjoint.all t))) fun v hv => ?_
    --> v : Fin 3 → ℝ;  hv : v ≠ 0  ⊢ 0 < star v ⬝ᵥ (C + t • 1) *ᵥ v
    simpa [bf, mulVec_smul, hv] using ht (‖v‖⁻¹ • v) (by simp [norm_smul, hv])
  refine ⟨-t, by linarith, fun x => ?_⟩
  --> x : X  ⊢ -t * ‖x‖ ^ 2 ≤ Q C x
  have := Q_nn this.posSemidef x
  --> this : 0 ≤ Q (C + t • 1) x
  rw [Q_add, Q_smul, Q_one] at this; /-> this : 0 ≤ Q C x + t * ‖x‖ ^ 2 -/ linarith
lemma ga_sw {A : M3} (h : A.PosDef) : ∃ F : SW, ⇑F = ga A := by
  refine ⟨⟨ga A, ga_cd A, fun k n => ?_⟩, rfl⟩
  --> k n : ℕ  ⊢ ∃ C, ∀ (x : X), ‖x‖ ^ k * ‖iteratedFDeriv ℝ n (ga A) x‖ ≤ C
  have t (i) : Function.HasTemperateGrowth fun x : X => x i := (EuclideanSpace.proj i : X →L[ℝ] ℝ).hasTemperateGrowth
  have g : Function.HasTemperateGrowth fun x => -Q A x := by unfold Q; /-> ⊢ Function.HasTemperateGrowth fun x => -∑ k, ∑ i, ∑ j, A i j * x.ofLp (i, k) * x.ofLp (j, k) -/ fun_prop
  obtain ⟨l, C, C0, b⟩ := g.norm_iteratedFDeriv_le_uniform n
  --> l : ℕ;  C : ℝ;  C0 : 0 ≤ C
  --> b : ∀ N ≤ n, ∀ (x : X), ‖iteratedFDeriv ℝ N (fun x => -Q A x) x‖ ≤ C * (1 + ‖x‖) ^ l
  obtain ⟨c, c0, hc⟩ := coer h
  --> c : ℝ;  c0 : c > 0;  hc : ∀ (x : X), c * ‖x‖ ^ 2 ≤ Q A x
  refine ⟨n.factorial * (C+1)^n * exp (((k+l*n:ℕ):ℝ)^2/(4*c)), fun x => ?_⟩
  --> x : X
  --> ⊢ ‖x‖ ^ k * ‖iteratedFDeriv ℝ n (ga A) x‖ ≤ ↑n.factorial * (C + 1) ^ n * rexp (↑(k + l * n) ^ 2 / (4 * c))
  have e1 : 1 ≤ exp ‖x‖ := one_le_exp (norm_nonneg _)
  have e2 := add_one_le_exp ‖x‖
  --> e2 : ‖x‖ + 1 ≤ rexp ‖x‖
  have := norm_iteratedFDeriv_comp_le (g := exp) (n := n) contDiff_exp g.1 (by exact_mod_cast le_top) x (C := exp (-Q A x)) (D := (C+1) * exp ‖x‖^l)
    (fun i _ => by simp [norm_iteratedFDeriv_eq_norm_iteratedDeriv, iteratedDeriv_eq_iterate, iter_deriv_exp])
    (fun i i1 i2 => (b i i2 x).trans (le_trans (by gcongr <;> linarith) (le_self_pow₀ (one_le_mul_of_one_le_of_one_le (by linarith) (one_le_pow₀ e1)) (by omega))))
  --> this : ‖iteratedFDeriv ℝ n (rexp ∘ fun x => -Q A x) x‖ ≤ ↑n.factorial * rexp (-Q A x) * ((C + 1) * rexp ‖x‖ ^ l) ^ n
  calc _ ≤ exp ‖x‖^k * (n.factorial * exp (-Q A x) * ((C+1) * exp ‖x‖^l)^n) := mul_le_mul (by gcongr; linarith) this (norm_nonneg _) (by positivity)
    _ = n.factorial * (C+1)^n * exp ((k+l*n:ℕ) * ‖x‖ + -Q A x) := by rw [exp_add, exp_nat_mul, mul_pow]; /-> ⊢ rexp ‖x‖ ^ k * (↑n.factorial * rexp (-Q A x) * ((C + 1) ^ n * (rexp ‖x‖ ^ l) ^ n)) = ↑n.factorial * (C + 1) ^ n * (rexp ‖x‖ ^ (k + l * n) * rexp (-Q A x)) -/ ring
    _ ≤ _ := by
      gcongr; rw [le_div_iff₀ (by positivity)]
      --> ⊢ (↑(k + l * n) * ‖x‖ + -Q A x) * (4 * c) ≤ ↑(k + l * n) ^ 2
      nlinarith [mul_le_mul_of_nonneg_left (hc x) c0.le, sq_nonneg (2*c*‖x‖ - (k+l*n:ℕ))]
def HF (f F : X → ℝ) := ∀ p, HI volume (fun x => cos (2 * ip p x) * f x) (F p)
lemma HF.int {f F} (h : HF f F) : Integrable f := by simpa [ip] using (h 0).1
lemma Ft_inv (w : SW) (e : Ev w) : HF (Ft w) fun x => π^9 * w x := by
  let u : SchwartzMap X ℂ := w.postcompCLM Complex.ofRealCLM
  have ua (x) : u x = w x := rfl
  have ii (g : SchwartzMap X ℂ) (c : ℝ) (p : X) : Integrable fun x => Complex.exp ((c * inner ℝ x p : ℝ) * Complex.I) • g x :=
    g.integrable.bdd_mul (c := 1) (Continuous.aestronglyMeasurable (by fun_prop)) (.of_forall fun _ => (Complex.norm_exp_ofReal_mul_I _).le)
  have a (p : X) : (FourierTransform.fourier u : SchwartzMap X ℂ) p = Ft w (π • p) := by
    rw [SchwartzMap.fourier_coe, fourier_eq']
    --> ⊢ ∫ (v : X), Complex.exp (↑(-2 * π * inner ℝ v p) * Complex.I) • u v = ↑(Ft (⇑w) (π • p))
    apply Complex.ext
    --> ⊢ (∫ (v : X), Complex.exp (↑(-2 * π * inner ℝ v p) * Complex.I) • u v).re = (↑(Ft (⇑w) (π • p))).re
    · refine (integral_re (ii _ _ _)).symm.trans ?_
      --> ⊢ ∫ (x : X), RCLike.re (Complex.exp (↑(-2 * π * inner ℝ x p) * Complex.I) • u x) = (↑(Ft (⇑w) (π • p))).re
      simp only [RCLike.re_to_complex, smul_eq_mul, ua, Complex.re_mul_ofReal, Complex.exp_ofReal_mul_I_re]
      --> ⊢ ∫ (x : X), cos (-2 * π * inner ℝ x p) * w x = (↑(Ft (⇑w) (π • p))).re
      simp [Ft, ip_eq, inner_smul_left, real_inner_comm p, mul_assoc]
    --> ⊢ (∫ (v : X), Complex.exp (↑(-2 * π * inner ℝ v p) * Complex.I) • u v).im = (↑(Ft (⇑w) (π • p))).im
    · refine (integral_im (ii _ _ _)).symm.trans ?_
      --> ⊢ ∫ (x : X), RCLike.im (Complex.exp (↑(-2 * π * inner ℝ x p) * Complex.I) • u x) = (↑(Ft (⇑w) (π • p))).im
      simp only [RCLike.im_to_complex, smul_eq_mul, ua, Complex.im_mul_ofReal, Complex.exp_ofReal_mul_I_im, Complex.ofReal_im]
      --> ⊢ ∫ (x : X), sin (-2 * π * inner ℝ x p) * w x = 0
      have := integral_neg_eq_self (fun x : X => sin (-2 * π * inner ℝ x p) * w x) volume
      --> this : ∫ (x : X), sin (-2 * π * inner ℝ (-x) p) * w (-x) = ∫ (x : X), sin (-2 * π * inner ℝ x p) * w x
      simp only [inner_neg_left, mul_neg, sin_neg, e _, neg_mul (sin _), integral_neg] at this
      --> this : -∫ (a : X), sin (-2 * π * inner ℝ a p) * w a = ∫ (x : X), sin (-2 * π * inner ℝ x p) * w x
      linarith
  have i : Integrable (Ft w) := (integrable_comp_smul_iff volume _ pi_ne_zero).1 (by
    --> ⊢ Integrable (fun x => Ft (⇑w) (π • x)) volume
    simpa [a] using ((FourierTransform.fourier u : SchwartzMap X ℂ).integrable (μ := volume)).re)
  refine fun x => ⟨(Ft_hi i x).1, ?_⟩
  --> x : X  ⊢ ∫ (x_1 : X), (fun x_2 => cos (2 * ip x x_2) * Ft (⇑w) x_2) x_1 = (fun x => π ^ 9 * w x) x
  have b : (FourierTransformInv.fourierInv (FourierTransform.fourier u : SchwartzMap X ℂ) : SchwartzMap X ℂ) x = w x := by simp [ua]
  rw [SchwartzMap.fourierInv_coe, fourierInv_eq'] at b
  --> b : ∫ (v : X), Complex.exp (↑(2 * π * inner ℝ v x) * Complex.I) • (FourierTransform.fourier u) v = ↑(w x)
  have c := (integral_re (ii _ _ _)).trans (congrArg Complex.re b)
  --> c : ∫ (x_1 : X), RCLike.re (Complex.exp (↑(2 * π * inner ℝ x_1 x) * Complex.I) • (FourierTransform.fourier u) x_1) = (↑(w x)).re
  simp only [RCLike.re_to_complex, smul_eq_mul, a, Complex.re_mul_ofReal, Complex.exp_ofReal_mul_I_re, Complex.ofReal_re] at c
  --> c : ∫ (x_1 : X), cos (2 * π * inner ℝ x_1 x) * Ft (⇑w) (π • x_1) = w x
  have d := Measure.integral_comp_smul_of_nonneg volume (fun p => cos (2 * ip x p) * Ft w p) π (hR := pi_pos.le)
  --> d : ∫ (x_1 : X), cos (2 * ip x (π • x_1)) * Ft (⇑w) (π • x_1) = (π ^ Module.finrank ℝ X)⁻¹ • ∫ (x_1 : X), cos (2 * ip x x_1) * Ft (⇑w) x_1
  have f (p) : 2 * ip x (π • p) = 2 * π * inner ℝ p x := by rw [ip_eq, inner_smul_right, real_inner_comm, mul_assoc]
  simp only [f, c] at d
  --> d : w x = (π ^ Module.finrank ℝ X)⁻¹ • ∫ (x_1 : X), cos (2 * ip x x_1) * Ft (⇑w) x_1
  simp [d]
lemma pars {f F} (h : HF f F) (w : SW) (e : Ev w) : HI volume (fun p => F p * Ft w p) (π^9 * ∫ x, f x * w x) := by
  have k := Ft_inv w e
  --> k : HF (Ft ⇑w) fun x => π ^ 9 * w x
  have j : Integrable (Function.uncurry fun x p => cos (2 * ip p x) * (f x * Ft w p)) ((volume : Measure X).prod volume) := by
    unfold Function.uncurry
    --> ⊢ Integrable (fun a => (fun x p => cos (2 * ip p x) * (f x * Ft (⇑w) p)) a.1 a.2) (volume.prod volume)
    exact (h.int.mul_prod k.int).bdd_mul (f := fun z : X × X => cos (2 * ip z.2 z.1)) (c := 1) (Continuous.aestronglyMeasurable (by fun_prop)) (.of_forall fun _ => abs_cos_le_one _)
  refine HI.cg ⟨j.integral_prod_right, (integral_integral_swap j).symm⟩ (fun p => ?_) ?_
  --> p : X
  --> ⊢ ∫ (x : X), Function.uncurry (fun x p => cos (2 * ip p x) * (f x * Ft (⇑w) p)) (x, p) = F p * Ft (⇑w) p
  · simp only [Function.uncurry, ← mul_assoc, integral_mul_const, (h p).2]
  --> ⊢ ∫ (x : X) (y : X), cos (2 * ip y x) * (f x * Ft (⇑w) y) = π ^ 9 * ∫ (x : X), f x * w x
  · rw [← integral_const_mul]; congr 1; ext x
    --> x : X  ⊢ ∫ (y : X), cos (2 * ip y x) * (f x * Ft (⇑w) y) = π ^ 9 * (f x * w x)
    exact (((k x).mul (f x)).cg (fun p => by rw [ip_comm]; ring) (by ring)).2
lemma ibp (f : SW) {g g' : ℝ → ℝ} (d : ∀ t, HasDerivAt g (g' t) t) (c : Continuous g') (b : ∀ t, |g t| ≤ 1) (b' : ∀ t, |g' t| ≤ 1) (p v) :
    ∫ x, g (2 * ip p x) * sd v f x = -(2 * ip p v) * ∫ x, g' (2 * ip p x) * f x := by
  have gc : Continuous g := continuous_iff_continuousAt.2 fun t => (d t).continuousAt
  have D (x) : HasFDerivAt (fun x => g (2 * ip p x)) (g' (2 * ip p x) • (2:ℝ) • innerSL ℝ p) x := by
    simp only [ip_eq]; /-> ⊢ HasFDerivAt (fun x => g (2 * inner ℝ p x)) (g' (2 * inner ℝ p x) • 2 • (innerSL ℝ) p) x -/ exact (d _).comp_hasFDerivAt x ((innerSL ℝ p).hasFDerivAt.const_mul 2)
  have e (x) : fderiv ℝ (fun x => g (2 * ip p x)) x v * f x = 2 * ip p v * (g' (2 * ip p x) * f x) := by
    rw [(D x).fderiv]; simp [ip_eq]; /-> ⊢ g' (2 * inner ℝ p x) * (2 * inner ℝ p v) * f x = 2 * inner ℝ p v * (g' (2 * inner ℝ p x) * f x) -/ ring
  have i {g : ℝ → ℝ} (c : Continuous g) (b : ∀ t, |g t| ≤ 1) (f : SW) : Integrable fun x => g (2 * ip p x) * f x :=
    f.integrable.bdd_mul (c := 1) (Continuous.aestronglyMeasurable (by fun_prop)) (.of_forall fun _ => b _)
  refine (integral_mul_fderiv_eq_neg_fderiv_mul_of_integrable (f := fun x => g (2 * ip p x)) (g := f) (v := v) ?_ (i gc b (sd v f)) (i gc b f) (fun x _ => (D x).differentiableAt) (fun x _ => f.differentiableAt)).trans ?_
  --> ⊢ Integrable (fun x => (fderiv ℝ (fun x => g (2 * ip p x)) x) v * f x) volume
  · simp only [e]; /-> ⊢ Integrable (fun x => 2 * ip p v * (g' (2 * ip p x) * f x)) volume -/ exact (i c b' f).const_mul _
  --> ⊢ -∫ (x : X), (fderiv ℝ (fun x => g (2 * ip p x)) x) v * f x = -(2 * ip p v) * ∫ (x : X), g' (2 * ip p x) * f x
  · simp only [e, integral_const_mul]; /-> ⊢ -(2 * ip p v * ∫ (a : X), g' (2 * ip p a) * f a) = -(2 * ip p v) * ∫ (a : X), g' (2 * ip p a) * f a -/ ring
lemma Ft_dd (f : SW) (v) : HF (sd v (sd v f)) fun p => -(4 * ip p v^2) * Ft f p := fun p => by
  --> ⊢ HI volume (fun x => cos (2 * ip p x) * (sd v (sd v f)) x) ((fun p => -(4 * ip p v ^ 2) * Ft (⇑f) p) p)
  refine ⟨(Ft_hi (SchwartzMap.integrable _) p).1, ?_⟩
  --> ⊢ ∫ (x : X), (fun x => cos (2 * ip p x) * (sd v (sd v f)) x) x = (fun p => -(4 * ip p v ^ 2) * Ft (⇑f) p) p
  rw [ibp _ hasDerivAt_cos (by fun_prop) abs_cos_le_one (by simp [abs_sin_le_one])]
  --> ⊢ -(2 * ip p v) * ∫ (x : X), -sin (2 * ip p x) * (sd v f) x = (fun p => -(4 * ip p v ^ 2) * Ft (⇑f) p) p
  simp only [neg_mul, integral_neg]
  --> ⊢ -(2 * ip p v * -∫ (a : X), sin (2 * ip p a) * (sd v f) a) = -(4 * ip p v ^ 2 * Ft (⇑f) p)
  rw [ibp _ hasDerivAt_sin (by fun_prop) abs_sin_le_one abs_cos_le_one, Ft]; /-> ⊢ -(2 * ip p v * -(-(2 * ip p v) * ∫ (x : X), cos (2 * ip p x) * f x)) = -(4 * ip p v ^ 2 * ∫ (x : X), cos (2 * ip p x) * f x) -/ ring
def DV : Fin 4 → V3 := ![![1,0,0],![0,1,0],![0,0,1],![-1,-1,-1]]
def dv (i : Fin 4) (k : Fin 3) : X := WithLp.toLp 2 fun z => if z.2 = k then DV i z.1 else 0
def GM (m : Fin 4 → ℝ) : M3 := ∑ i, (4 * m i) • oo (DV i)
lemma GM_psd {m : Fin 4 → ℝ} (h : ∀ i, 0 ≤ m i) : (GM m).PosSemidef :=
  posSemidef_sum _ fun i _ => (oo_psd _).smul (by linarith [h i])
lemma ip_dv (p i k) : ip p (dv i k) = ∑ j, DV i j * p (j,k) := by simp [ip, dv, mul_comm]
lemma Q_GM (m p) : Q (GM m) p = ∑ i, ∑ k, 4 * m i * ip p (dv i k)^2 := by
  simp only [GM, Fin.sum_univ_four, Q_add, Q_smul, Q_oo, ip_dv, Finset.mul_sum]
def V (x : X) : ℝ := ∑ a, ch a / rr (W a) x
def kin (m : Fin 4 → ℝ) (f g : X → ℝ) (x : X) : ℝ := ∑ i, ∑ k, m i * (dd (dv i k) f x * dd (dv i k) g x)
def En (m : Fin 4 → ℝ) (l : ℝ) (f : X → ℝ) : ℝ := (∫ x, kin m f f x) + ∫ x, (V x - l) * f x * f x
def lap (m : Fin 4 → ℝ) (f : SW) (x : X) : ℝ := ∑ i, ∑ k, -m i * sd (dv i k) (sd (dv i k) f) x
lemma lap_F (m) (f : SW) : HF (lap m f) fun p => Q (GM m) p * Ft f p := fun p => by
  --> ⊢ HI volume (fun x => cos (2 * ip p x) * lap m f x) ((fun p => Q (GM m) p * Ft (⇑f) p) p)
  refine (HI.su fun i => HI.su fun k => (Ft_dd f (dv i k) p).mul (-m i)).cg (fun x => ?_) ?_
  --> x : X
  --> ⊢ ∑ i, ∑ i_1, -m i * (cos (2 * ip p x) * (sd (dv i i_1) (sd (dv i i_1) f)) x) = cos (2 * ip p x) * lap m f x
  all_goals simp only [lap, Q_GM, Fin.sum_univ_four, Fin.sum_univ_three]; ring
lemma kin_hi (m) (f g : SW) : HI volume (kin m f g) (∫ x, lap m f x * g x) := by
  have i (f g : SW) := imul f.integrable g
  --> i : ∀ (f g : SW), Integrable (fun x => f x * g x) volume
  have a (v) : HI volume (fun x => sd v f x * sd v g x) (-∫ x, sd v (sd v f) x * g x) :=
    ⟨i _ _, integral_mul_fderiv_eq_neg_fderiv_mul_of_integrable (f := sd v f) (g := g) (v := v) (i (sd v _) _) (i _ (sd v g)) (i _ _) (fun _ _ => SchwartzMap.differentiableAt _) (fun _ _ => g.differentiableAt)⟩
  refine (HI.su fun i => HI.su fun k => (a (dv i k)).mul (m i)).cg (fun x => rfl) ?_
  --> ⊢ ∑ i, ∑ i_1, m i * -∫ (x : X), (sd (dv i i_1) (sd (dv i i_1) f)) x * g x = ∫ (x : X), lap m f x * g x
  exact ((HI.su fun j => HI.su fun k => (hi (i (sd (dv j k) (sd (dv j k) f)) g)).mul (-m j)).cg (fun x => by simp only [lap, Finset.sum_mul, mul_assoc]) (by simp)).2.symm
def VI (f : X → ℝ) := ∀ l : ℝ, Integrable fun x => (V x - l) * f x
structure Tr (m : Fin 4 → ℝ) (l : ℝ) (f : SW) (F R : X → ℝ) : Prop where
  ev : Ev f
  ft : HF f F
  vf : HF (fun x => (V x - l) * f x) fun p => R p - Q (GM m) p * F p
lemma Tr.vi {m l f F R} (h : Tr m l f F R) : VI f := fun k =>
  (((hi h.vf.int).add ((hi h.ft.int).mul (l-k))).cg (fun x => by ring) rfl).1
lemma Tr.fe {m l f F R} (h : Tr m l f F R) : Ft f = F := funext fun p => (h.ft p).2
lemma Tr.cross {m l f F R} (h : Tr m l f F R) (w : SW) (e : Ev w) :
    HI volume (fun p => R p * Ft w p) (π^9 * ((∫ x, kin m f w x) + ∫ x, (V x - l) * f x * w x)) :=
  ((pars (lap_F m f) w e).add (pars h.vf w e)).cg (fun p => by rw [h.fe]; ring) (by rw [(kin_hi m f w).2]; /-> ⊢ (π ^ 9 * ∫ (x : X), lap m f x * w x) + π ^ 9 * ∫ (x : X), (V x - l) * f x * w x = π ^ 9 * ((∫ (x : X), lap m f x * w x) + ∫ (x : X), (V x - l) * f x * w x) -/ ring)
lemma En_sh (m l k) (s : ℝ) (f : SW) (h : VI f) : En (fun i => s * m i) k f = En m l f + (s-1) * (∫ x, kin m f f x) + (l-k) * ∫ x, f x * f x := by
  have a := (((hi (imul (h l) f)).add ((hi (imul f.integrable f)).mul (l-k))).cg (g := fun x => (V x - k) * f x * f x) (fun x => by ring) rfl).2
  --> a : ∫ (x : X), (fun x => (V x - k) * f x * f x) x = (∫ (x : X), (V x - l) * f x * f x) + (l - k) * ∫ (x : X), f x * f x
  have b (x) : kin (fun i => s * m i) f f x = s * kin m f f x := by simp only [kin, Finset.mul_sum, mul_assoc]
  simp only [En, a, b, integral_const_mul]; /-> ⊢ (s * ∫ (a : X), kin m (⇑f) (⇑f) a) + ((∫ (x : X), (V x - l) * f x * f x) + (l - k) * ∫ (x : X), f x * f x) = (((∫ (a : X), kin m (⇑f) (⇑f) a) + ∫ (x : X), (V x - l) * f x * f x) + (s - 1) * ∫ (a : X), kin m (⇑f) (⇑f) a) + (l - k) * ∫ (x : X), f x * f x -/ ring
lemma temple {m l f F R} (h : Tr m l f F R) (m0 : ∀ i, 0 ≤ m i) {ε ρ a b s : ℝ} (e0 : 0 ≤ ε) (k0 : l < ρ) (L : SW →ₗ[ℝ] ℝ)
    (gap : ∀ w : SW, Ev w → VI w → L w = 0 → 0 ≤ En (fun i => (1-ε) * m i) ρ w) {o : X → ℝ}
    (ho : ∀ p, 1 ≤ o p * (ε * Q (GM m) p + (ρ-l)))
    (ha : HI volume (fun p => R p * F p) a) (hb : HI volume (fun p => R p * R p * o p) b) (hs : HI volume (fun p => F p * F p) s)
    (ab : b ≤ a) (as : a < (ρ-l) * s) (u : SW) (ue : Ev u) (uv : VI u) : 0 ≤ En m l u := by
  have p9 : 0 < π^9 := by positivity
  have Tn (p) := mul_nonneg e0 (Q_nn (GM_psd m0) p)
  --> Tn : ∀ (p : X), 0 ≤ ε * Q (GM m) p
  have g (w : SW) (e : Ev w) (v : VI w) (z : L w = 0) : ∃ y ≤ π^9 * En m l w, HI volume (fun p => (ε * Q (GM m) p + (ρ-l)) * Ft w p^2) y := by
    refine ⟨_, ?_, (((pars (lap_F m w) w e).mul ε).add ((pars (Ft_hi w.integrable) w e).mul (ρ-l))).cg (fun p => by ring) rfl⟩
    --> ⊢ ε * (π ^ 9 * ∫ (x : X), lap m w x * w x) + (ρ - l) * (π ^ 9 * ∫ (x : X), w x * w x) ≤ π ^ 9 * En m l ⇑w
    have := mul_nonneg p9.le (gap w e v z)
    --> this : 0 ≤ π ^ 9 * En (fun i => (1 - ε) * m i) ρ ⇑w
    rw [En_sh m l _ _ _ v, (kin_hi m w w).2] at this; /-> this : 0 ≤ π ^ 9 * ((En m l ⇑w + (1 - ε - 1) * ∫ (x : X), lap m w x * w x) + (l - ρ) * ∫ (x : X), w x * w x) -/ linarith
  have ea : a = π^9 * En m l f := by rw [← ha.2, ← h.fe]; /-> ⊢ ∫ (x : X), (fun p => R p * Ft (⇑f) p) x = π ^ 9 * En m l ⇑f -/ exact (h.cross f h.ev).2
  have L0 : L f ≠ 0 := fun z => by
    --> z : L f = 0  ⊢ False
    obtain ⟨y, y1, y2⟩ := g f h.ev h.vi z
    --> y : ℝ;  y1 : y ≤ π ^ 9 * En m l ⇑f
    --> y2 : HI volume (fun p => (ε * Q (GM m) p + (ρ - l)) * Ft (⇑f) p ^ 2) y
    have := (hs.mul (ρ-l)).le y2 fun p => by rw [h.fe]; /-> p : X  ⊢ (ρ - l) * (F p * F p) ≤ (ε * Q (GM m) p + (ρ - l)) * F p ^ 2 -/ nlinarith [mul_nonneg (Tn p) (sq_nonneg (F p))]
    --> this : (ρ - l) * s ≤ y
    linarith
  obtain ⟨t, w, z, rfl⟩ : ∃ (t : ℝ) (w : SW), L w = 0 ∧ u = t • f + w := ⟨L u / L f, u - (L u / L f) • f, by simp [L0], by simp⟩
  --> ⊢ 0 ≤ En m l ⇑(t • f + w)
  have we : Ev w := fun x => by simpa [h.ev x] using ue x
  have wv : VI w := fun k => (((hi (uv k)).add ((hi (h.vi k)).mul (-t))).cg (fun x => by simp; ring) rfl).1
  obtain ⟨y, y1, y2⟩ := g w we wv z
  --> y : ℝ;  y1 : y ≤ π ^ 9 * En m l ⇑w
  --> y2 : HI volume (fun p => (ε * Q (GM m) p + (ρ - l)) * Ft (⇑w) p ^ 2) y
  have key := ((h.cross w we).mul (-2*t)).le (y2.add (hb.mul (t^2))) fun p => by
    --> p : X
    --> ⊢ -2 * t * (R p * Ft (⇑w) p) ≤ (ε * Q (GM m) p + (ρ - l)) * Ft (⇑w) p ^ 2 + t ^ 2 * (R p * R p * o p)
    have d : 0 < ε * Q (GM m) p + (ρ-l) := by linarith [Tn p]
    have o1 := ho p
    --> o1 : 1 ≤ o p * (ε * Q (GM m) p + (ρ - l))
    generalize ε * Q (GM m) p + (ρ-l) = D at *
    --> D : ℝ;  d : 0 < D;  o1 : 1 ≤ o p * D
    --> ⊢ -2 * t * (R p * Ft (⇑w) p) ≤ D * Ft (⇑w) p ^ 2 + t ^ 2 * (R p * R p * o p)
    apply le_of_mul_le_mul_left _ d
    --> ⊢ D * (-2 * t * (R p * Ft (⇑w) p)) ≤ D * (D * Ft (⇑w) p ^ 2 + t ^ 2 * (R p * R p * o p))
    nlinarith [sq_nonneg (D * Ft w p + t * R p), mul_le_mul_of_nonneg_left o1 (sq_nonneg (t * R p))]
  --> key : -2 * t * (π ^ 9 * ((∫ (x : X), kin m (⇑f) (⇑w) x) + ∫ (x : X), (V x - l) * f x * w x)) ≤ y + t ^ 2 * b
  have de (v x) : dd v ⇑(t • f + w) x = t * dd v f x + dd v w x := by
    simp only [← sd_ap, sd, LineDeriv.lineDerivOp_add, LineDeriv.lineDerivOp_smul]; /-> ⊢ (t • LineDeriv.lineDerivOp v f + LineDeriv.lineDerivOp v w) x = t * (LineDeriv.lineDerivOp v f) x + (LineDeriv.lineDerivOp v w) x -/ rfl
  have k1 := ((((hi (kin_hi m f f).1).mul (t^2)).add ((hi (kin_hi m f w).1).mul (2*t))).add (hi (kin_hi m w w).1)).cg (g := kin m ⇑(t • f + w) ⇑(t • f + w))
    (fun x => by simp only [kin, de, Fin.sum_univ_four, Fin.sum_univ_three]; ring) rfl
  --> k1 : HI volume (kin m ⇑(t • f + w) ⇑(t • f + w)) (((t ^ 2 * ∫ (x : X), kin m (⇑f) (⇑f) x) + 2 * t * ∫ (x : X), kin m (⇑f) (⇑w) x) + ∫ (x : X), kin m (⇑w) (⇑w) x)
  have k2 := ((((hi (imul (h.vi l) f)).mul (t^2)).add ((hi (imul (h.vi l) w)).mul (2*t))).add (hi (imul (wv l) w))).cg (g := fun x => (V x - l) * (t • f + w) x * (t • f + w) x)
    (fun x => by simp; ring) rfl
  --> k2 : HI volume (fun x => (V x - l) * (t • f + w) x * (t • f + w) x) (((t ^ 2 * ∫ (x : X), (V x - l) * f x * f x) + 2 * t * ∫ (x : X), (V x - l) * f x * w x) + ∫ (x : X), (V x - l) * w x * w x)
  apply le_of_mul_le_mul_left _ p9
  --> ⊢ π ^ 9 * 0 ≤ π ^ 9 * En m l ⇑(t • f + w)
  rw [En, k1.2, k2.2]
  --> ⊢ π ^ 9 * 0 ≤ π ^ 9 * ((((t ^ 2 * ∫ (x : X), kin m (⇑f) (⇑f) x) + 2 * t * ∫ (x : X), kin m (⇑f) (⇑w) x) + ∫ (x : X), kin m (⇑w) (⇑w) x) + (((t ^ 2 * ∫ (x : X), (V x - l) * f x * f x) + 2 * t * ∫ (x : X), (V x - l) * f x * w x) + ∫ (x : X), (V x - l) * w x * w x))
  have := mul_le_mul_of_nonneg_left ab (sq_nonneg t)
  --> this : t ^ 2 * b ≤ t ^ 2 * a
  rw [ea] at this; unfold En at this y1; /-> y1 : y ≤ π ^ 9 * ((∫ (x : X), kin m (⇑w) (⇑w) x) + ∫ (x : X), (V x - l) * w x * w x);  this : t ^ 2 * b ≤ t ^ 2 * (π ^ 9 * ((∫ (x : X), kin m (⇑f) (⇑f) x) + ∫ (x : X), (V x - l) * f x * f x)) -/ linarith
lemma ga_tr (m l) {B : M3} (h : B.PosDef) : ∃ f : SW, (∀ x, f x = (J B⁻¹)⁻¹ * ga B⁻¹ x) ∧ Tr m l f (ga B) (Res (GM m) l B) := by
  obtain ⟨f, e⟩ := ga_sw h.inv
  --> f : SW;  e : ⇑f = ga B⁻¹
  have j := J_pos h.inv
  --> j : 0 < J B⁻¹
  have b := nonsing_inv_nonsing_inv B h.det_pos.ne'.isUnit
  --> b : B⁻¹⁻¹ = B
  have a (p) := (Ft_hi (ga_hi h.inv).1 p).mul (J B⁻¹)⁻¹
  --> a : ∀ (p : X), HI volume (fun x => (J B⁻¹)⁻¹ * (cos (2 * ip p x) * ga B⁻¹ x)) ((J B⁻¹)⁻¹ * Ft (ga B⁻¹) p)
  simp only [Ft_ga h.inv, b, inv_mul_cancel_left₀ j.ne'] at a
  --> a : ∀ (p : X), HI volume (fun x => (J B⁻¹)⁻¹ * (cos (2 * ip p x) * ga B⁻¹ x)) (ga B p)
  refine ⟨(J B⁻¹)⁻¹ • f, by simp [e], by simp [Ev, e, ga], fun p => (a p).cg (fun x => by simp [e]; ring) rfl, fun p => ?_⟩
  --> p : X
  --> ⊢ HI volume (fun x => cos (2 * ip p x) * (fun x => (V x - l) * ((J B⁻¹)⁻¹ • f) x) x) ((fun p => Res (GM m) l B p - Q (GM m) p * ga B p) p)
  refine (((a p).mul (-l)).add (HI.su fun a => ((Ft_coul h.inv (W0 a) p).mul (J B⁻¹)⁻¹).mul (ch a))).cg (fun x => ?_) ?_
  --> x : X
  --> ⊢ -l * ((J B⁻¹)⁻¹ * (cos (2 * ip p x) * ga B⁻¹ x)) + ∑ i, ch i * ((J B⁻¹)⁻¹ * (cos (2 * ip p x) * (ga B⁻¹ x / rr (W i) x))) = …
  · simp [V, Fin.sum_univ_six, e]; ring
  --> ⊢ -l * ga B p + ∑ i, ch i * ((J B⁻¹)⁻¹ * (J B⁻¹ * ga B⁻¹⁻¹ p * (2 / √π / √(bf B⁻¹⁻¹ (W i) (W i)) * K (vv B⁻¹⁻¹ (W i)) p))) = … p
  · simp only [mul_assoc, inv_mul_cancel_left₀ j.ne', b, Res, zc, Fin.sum_univ_six]; ring
lemma Tr.add {m l f F R g G S} (h : Tr m l f F R) (k : Tr m l g G S) : Tr m l (f+g) (fun p => F p + G p) (fun p => R p + S p) :=
  ⟨fun x => by simp [h.ev x, k.ev x], fun p => ((h.ft p).add (k.ft p)).cg (fun x => by simp [mul_add]) rfl,
    fun p => ((h.vf p).add (k.vf p)).cg (fun x => by simp [mul_add]) (by ring)⟩
lemma Tr.sum {m l} (s : Finset ℕ) (c : ℕ → ℝ) {f : ℕ → SW} {F R : ℕ → X → ℝ} (h : ∀ i ∈ s, Tr m l (f i) (F i) (R i)) :
    Tr m l (∑ i ∈ s, c i • f i) (fun p => ∑ i ∈ s, c i * F i p) (fun p => ∑ i ∈ s, c i * R i p) := by
  refine ⟨fun x => ?_, fun p => (HI.sum s fun i hi => ((h i hi).ft p).mul (c i)).cg (fun x => ?_) rfl,
    fun p => (HI.sum s fun i hi => ((h i hi).vf p).mul (c i)).cg (fun x => ?_) ?_⟩
  --> x : X  ⊢ (∑ i ∈ s, c i • f i) (-x) = (∑ i ∈ s, c i • f i) x
  all_goals simp only [SchwartzMap.sum_apply, SchwartzMap.smul_apply, smul_eq_mul, Finset.mul_sum, ← Finset.sum_sub_distrib]; refine Finset.sum_congr rfl fun i hi => ?_
  --> i : ℕ;  hi : i ∈ s  ⊢ c i * (f i) (-x) = c i * (f i) x
  · rw [(h i hi).ev x]
  --> p : X;  i : ℕ;  hi : i ∈ s  ⊢ c i * (cos (2 * ip p x) * (f i) x) = cos (2 * ip p x) * (c i * (f i) x)
  all_goals ring
end S
end
noncomputable section
namespace S
open Real Set Filter Topology Matrix
structure FE (f : X → ℝ) : Prop where
  sm : Sm f
  i : Integrable f
  k : ∀ v, Integrable fun x => dd v f x * dd v f x
  v : ∀ l, Integrable fun x => (V x - l) * f x * f x
abbrev BC := BoundedContinuousFunction X ℝ
lemma bmul {f : X → ℝ} (h : Integrable f) (w : BC) : Integrable fun x => f x * w x := h.mul_bdd w.continuous.aestronglyMeasurable (ae_of_all _ w.norm_coe_le_norm)
lemma fe_sw (f : SW) (h : VI f) : FE f := ⟨f.smooth _, f.integrable, fun v => imul (sd v f).integrable (sd v f), fun l => imul (h l) f⟩
lemma cs_int {f r : X → ℝ} (c : Continuous f) (k : HasCompactSupport f) (h : Integrable fun x => ga 1 x / r x) : Integrable fun x => f x / r x := by
  have c' : Continuous fun x => f x * (ga 1 x)⁻¹ := c.mul ((ga_c 1).inv₀ fun x => (ga_pos _ _).ne')
  obtain ⟨C, b⟩ := c'.bounded_above_of_compact_support k.mul_right
  --> C : ℝ;  b : ∀ (x : X), ‖f x * (ga 1 x)⁻¹‖ ≤ C
  exact ((hi (h.mul_bdd c'.aestronglyMeasurable (.of_forall b))).cg (fun x => by have := ga_pos 1 x; field_simp) rfl).1
lemma vi_cs {f : X → ℝ} (c : Continuous f) (k : HasCompactSupport f) : VI f := fun l =>
  (((HI.su fun a => (hi (cs_int c k (coul_int .one (W0 a)))).mul (ch a)).add ((hi (c.integrable_of_hasCompactSupport k)).mul (-l))).cg
    (fun x => by simp only [V, Fin.sum_univ_six]; ring) rfl).1
lemma fe_cs {f} (c : Sm f) (k : HasCompactSupport f) : FE f := fe_sw (k.toSchwartzMap c) (vi_cs c.continuous k)
lemma FE.kin {f} (h : FE f) (m) : HI volume (kin m f f) (∑ i, ∑ k, m i * ∫ x, dd (dv i k) f x * dd (dv i k) f x) :=
  HI.su fun i => HI.su fun k => (hi (h.k _)).mul (m i)
def Conv (F : ℕ → X → ℝ) (f : X → ℝ) := (∀ m l, Tendsto (fun n => En m l (F n)) atTop (𝓝 (En m l f))) ∧
  ∀ g : BC, Tendsto (fun n => ∫ x, F n x * g x) atTop (𝓝 (∫ x, f x * g x))
lemma cut {f} (h : FE f) {c : ℕ → X → ℝ} (s : ∀ n, Sm (c n)) (cs : ∀ n, HasCompactSupport fun x => c n x * f x) (c0 : ∀ n x, 0 ≤ c n x) (c1 : ∀ n x, c n x ≤ 1)
    (b : ∀ v, ∃ B : X → ℝ, Integrable B ∧ ∀ n x, (dd v (c n) x * f x)^2 ≤ B x) (e : ∀ᵐ x, ∀ᶠ n in atTop, c n x = 1) :
    Conv (fun n x => c n x * f x) f := by
  have F (n) := fe_cs ((s n).mul h.sm) (cs n)
  --> F : ∀ (n : ℕ), FE fun x => c n x * f x
  have nb (n x) : ‖c n x * f x‖ ≤ ‖f x‖ := by
    rw [norm_mul, Real.norm_of_nonneg (c0 n x)]; /-> ⊢ c n x * ‖f x‖ ≤ ‖f x‖ -/ exact mul_le_of_le_one_left (norm_nonneg _) (c1 n x)
  have D {G : ℕ → X → ℝ} {g B : X → ℝ} (i : ∀ n, Integrable (G n)) (ib : Integrable B) (l : ∀ n x, ‖G n x‖ ≤ B x) (k : ∀ n x, c n x = 1 → g x = G n x) :
      Tendsto (fun n => ∫ x, G n x) atTop (𝓝 (∫ x, g x)) :=
    tendsto_integral_of_dominated_convergence B (fun n => (i n).1) ib (fun n => .of_forall (l n))
      (e.mono fun x hx => tendsto_const_nhds.congr' (hx.mono fun n => k n x))
  refine ⟨fun m l => .add ?_ (D (fun n => (F n).v l) (h.v l).norm (fun n x => ?_) (by simp +contextual)),
    fun g => D (fun n => bmul (F n).i g) (bmul h.i g).norm (fun n x => ?_) (by simp +contextual)⟩
  --> m : Fin 4 → ℝ;  l : ℝ
  --> ⊢ Tendsto (fun n => ∫ (x : X), kin m ((fun n x => c n x * f x) n) ((fun n x => c n x * f x) n) x) atTop (𝓝 (∫ (x : X), kin m f f x))
  · simp only [((F _).kin m).2, (h.kin m).2]
    --> ⊢ Tendsto (fun n => ∑ i, ∑ k, m i * ∫ (x : X), dd (dv i k) (fun x => c n x * f x) x * dd (dv i k) (fun x => c n x * f x) x) atTop (𝓝 (∑ i, ∑ k, m i * ∫ (x : X), dd (dv i k) f x * dd (dv i k) f x))
    refine tendsto_finset_sum _ fun i _ => tendsto_finset_sum _ fun k _ => .const_mul _ ?_
    --> i : Fin 4;  x✝¹ : i ∈ Finset.univ;  k : Fin 3;  x✝ : k ∈ Finset.univ
    --> ⊢ Tendsto (fun n => …) atTop (𝓝 (∫ (x : X), dd (dv i k) f x * dd (dv i k) f x))
    generalize dv i k = v
    --> v : X
    --> ⊢ Tendsto (fun n => ∫ (x : X), dd v (fun x => c n x * f x) x * dd v (fun x => c n x * f x) x) atTop (𝓝 (∫ (x : X), dd v f x * dd v f x))
    obtain ⟨B, b1, b2⟩ := b v
    --> B : X → ℝ;  b1 : Integrable B volume;  b2 : ∀ (n : ℕ) (x : X), (dd v (c n) x * f x) ^ 2 ≤ B x
    refine D (fun n => (F n).k v) ((b1.add (h.k v)).const_mul 2) (fun n x => ?_) fun n x z => ?_
    --> n : ℕ;  x : X
    --> ⊢ ‖dd v (fun x => c n x * f x) x * dd v (fun x => c n x * f x) x‖ ≤ 2 * (B + fun x => dd v f x * dd v f x) x
    · rw [Real.norm_of_nonneg (mul_self_nonneg _), dd_mul ((s n).df x) (h.sm.df x), Pi.add_apply]
      --> ⊢ (dd v (c n) x * f x + c n x * dd v f x) * (dd v (c n) x * f x + c n x * dd v f x) ≤ 2 * (B x + dd v f x * dd v f x)
      nlinarith [b2 n x, sq_nonneg (dd v (c n) x * f x - c n x * dd v f x), mul_le_mul_of_nonneg_left (pow_le_one₀ (n := 2) (c0 n x) (c1 n x)) (sq_nonneg (dd v f x))]
    --> n : ℕ;  x : X;  z : c n x = 1
    --> ⊢ dd v f x * dd v f x = dd v (fun x => c n x * f x) x * dd v (fun x => c n x * f x) x
    · have : IsLocalMax (c n) x := .of_forall fun y => (c1 n y).trans z.ge
      rw [dd_mul ((s n).df x) (h.sm.df x)]; /-> ⊢ dd v f x * dd v f x = (dd v (c n) x * f x + c n x * dd v f x) * (dd v (c n) x * f x + c n x * dd v f x) -/ simp [dd, this.fderiv_eq_zero, z]
  --> m : Fin 4 → ℝ;  l : ℝ;  n : ℕ;  x : X
  --> ⊢ ‖(V x - l) * (fun n x => c n x * f x) n x * (fun n x => c n x * f x) n x‖ ≤ ‖(V x - l) * f x * f x‖
  · rw [norm_mul, norm_mul (V x - l), norm_mul ((V x - l) * _), norm_mul (V x - l)]; /-> ⊢ ‖V x - l‖ * ‖(fun n x => c n x * f x) n x‖ * ‖(fun n x => c n x * f x) n x‖ ≤ ‖V x - l‖ * ‖f x‖ * ‖f x‖ -/ gcongr <;> exact nb n x
  --> g : BC;  n : ℕ;  x : X  ⊢ ‖(fun n x => c n x * f x) n x * g x‖ ≤ ‖f x * g x‖
  · rw [norm_mul, norm_mul (f x)]; gcongr; /-> ⊢ ‖(fun n x => c n x * f x) n x‖ ≤ ‖f x‖ -/ exact nb n x
def bu : ContDiffBump (0:ℝ) := ⟨1, 2, by simp, by simp⟩
lemma outer {f} (h : FE f) : ∃ c : ℕ → ℝ → ℝ, (∀ n, Sm (fun x => c n (Q 1 x) * f x) ∧ HasCompactSupport fun x => c n (Q 1 x) * f x) ∧ Conv (fun n x => c n (Q 1 x) * f x) f := by
  let b (x : X) := bu (Q 1 x)
  have s : Sm b := bu.contDiff.comp (Q_cd 1)
  have k : HasCompactSupport b := .intro (isCompact_closedBall 0 2) fun x hx => bu.zero_of_le_dist (by
    --> x : X;  hx : x ∉ Metric.closedBall 0 2  ⊢ bu.rOut ≤ dist (Q 1 x) 0
    simp [Q_one, bu] at hx ⊢; /-> hx : 2 < ‖x‖  ⊢ 2 ≤ ‖x‖ ^ 2 -/ nlinarith)
  let t (n : ℕ) : ℝ := 1/(n+1)
  have t0 (n) : 0 < t n := by positivity
  have t1 (n) : t n ≤ 1 := div_le_one_of_le₀ (by simp) (by positivity)
  have e (n x) : bu (t n^2 * Q 1 x) = b (t n • x) := by simp [b, Q_one, norm_smul, mul_pow]
  have S (n) : Sm fun x => b (t n • x) := s.comp (by fun_prop)
  have K (n) : HasCompactSupport fun x => b (t n • x) * f x := (k.comp_smul (t0 n).ne').mul_right
  use fun n y => bu (t n^2 * y)
  --> ⊢ (∀ (n : ℕ), (Sm fun x => (fun n y => ↑bu (t n ^ 2 * y)) n (Q 1 x) * f x) ∧ HasCompactSupport fun x => (fun n y => ↑bu (t n ^ 2 * y)) n (Q 1 x) * f x) ∧ Conv (fun n x => (fun n y => ↑bu (t n ^ 2 * y)) n (Q 1 x) * f x) f
  simp only [e]
  --> ⊢ (∀ (n : ℕ), (Sm fun x => b (t n • x) * f x) ∧ HasCompactSupport fun x => b (t n • x) * f x) ∧ Conv (fun n x => b (t n • x) * f x) f
  refine ⟨fun n => ⟨(S n).mul h.sm, K n⟩, cut h S K (fun _ _ => bu.nonneg) (fun _ _ => bu.le_one) (fun v => ?_) (.of_forall fun x => ?_)⟩
  --> v : X
  --> ⊢ ∃ B, Integrable B volume ∧ ∀ (n : ℕ) (x : X), (dd v (fun x => b (t n • x)) x * f x) ^ 2 ≤ B x
  · obtain ⟨C, c⟩ := (s.dc v).bounded_above_of_compact_support (k.fderiv_apply ℝ v)
    --> C : ℝ;  c : ∀ (x : X), ‖dd v b x‖ ≤ C
    refine ⟨fun x => (1 * C)^2 * f x^2, (((hi ((h.v 0).sub (h.v 1))).mul (C^2)).cg (fun x => by simp only [Pi.sub_apply]; ring) rfl).1, fun n x => ?_⟩
    --> n : ℕ;  x : X  ⊢ (dd v (fun x => b (t n • x)) x * f x) ^ 2 ≤ (fun x => (1 * C) ^ 2 * f x ^ 2) x
    have : dd v (fun x => b (t n • x)) x = t n * dd v b (t n • x) := by rw [dd, fderiv_comp_smul]; /-> ⊢ (t n • fderiv ℝ b (t n • x)) v = t n * dd v b (t n • x) -/ rfl
    rw [this, mul_pow, ← sq_abs (_ * _), abs_mul, abs_of_pos (t0 n)]
    --> ⊢ (t n * |dd v b (t n • x)|) ^ 2 * f x ^ 2 ≤ (fun x => (1 * C) ^ 2 * f x ^ 2) x
    beta_reduce; gcongr
    --> ⊢ t n ≤ 1
    exacts [t1 n, c _]
  --> x : X  ⊢ ∀ᶠ (n : ℕ) in atTop, b (t n • x) = 1
  · have : Tendsto (fun n => t n^2 * Q 1 x) atTop (𝓝 (0^2 * Q 1 x)) := (tendsto_one_div_add_atTop_nhds_zero_nat.pow 2).mul_const _
    rw [sq, zero_mul, zero_mul] at this
    --> this : Tendsto (fun n => t n ^ 2 * Q 1 x) atTop (𝓝 0)
    exact (this.eventually bu.eventuallyEq_one).mono fun n hn => by rw [← e]; /-> n : ℕ;  hn : ↑bu (t n ^ 2 * Q 1 x) = 1 (t n ^ 2 * Q 1 x)  ⊢ ↑bu (t n ^ 2 * Q 1 x) = 1 -/ exact hn
lemma dd_Q (w v x) : dd v (Q (oo w)) x = 2 * ∑ k, (∑ i, w i * x (i,k)) * ∑ i, w i * v (i,k) := by
  refine (ld (Sm.df (Q_cd _) x) v).unique ?_
  --> ⊢ HasDerivAt (fun t => Q (oo w) (x + t • v)) (2 * ∑ k, (∑ i, w i * x.ofLp (i, k)) * ∑ i, w i * v.ofLp (i, k)) 0
  have e (t : ℝ) : Q (oo w) (x + t • v) = Q (oo w) x + t * (2 * (∑ k, (∑ i, w i * x (i,k)) * ∑ i, w i * v (i,k)) + t * Q (oo w) v) := by
    simp [Q_oo, Fin.sum_univ_three]; ring
  simp only [e]
  --> ⊢ HasDerivAt (fun t => Q (oo w) x + t * (2 * ∑ x_1, (∑ x_2, w x_2 * x.ofLp (x_2, x_1)) * ∑ x, w x * v.ofLp (x, x_1) + t * Q (oo w) v)) (2 * ∑ x_1, (∑ x_2, w x_2 * x.ofLp (x_2, x_1)) * ∑ x, w x * v.ofLp (x, x_1)) 0
  have i := hasDerivAt_id' (0:ℝ)
  --> i : HasDerivAt (fun x => x) 1 0
  exact ((i.fun_mul ((i.mul_const _).const_add _)).const_add _).congr_deriv (by simp)
lemma innerc {f} (s : Sm f) (k : HasCompactSupport f) {w} (w0 : w ≠ 0) : Conv (fun n x => (1 - bu (n * Q (oo w) x)) * f x) f := by
  have bs : ContDiff ℝ (⊤:ℕ∞) bu := bu.contDiff
  refine cut (fe_cs s k) (fun n => by unfold Sm; fun_prop) (fun n => k.mul_left) (fun _ _ => sub_nonneg.2 bu.le_one) (fun _ _ => sub_le_self _ bu.nonneg) (fun v => ?_) ?_
  --> v : X
  --> ⊢ ∃ B, Integrable B volume ∧ ∀ (n : ℕ) (x : X), (dd v (fun x => 1 - ↑bu (↑n * Q (oo w) x)) x * f x) ^ 2 ≤ B x
  · obtain ⟨C, c⟩ := ((bs.continuous_deriv (by simp)).mul continuous_id).bounded_above_of_compact_support bu.hasCompactSupport.deriv.mul_right
    --> C : ℝ;  c : ∀ (x : ℝ), ‖(deriv ↑bu * id) x‖ ≤ C
    refine ⟨_, (cs_int (s.continuous.mul s.continuous) k.mul_left (hardy_int w0)).const_mul (C^2 * (4 * Q (oo w) v)), fun n x => ?_⟩
    --> n : ℕ;  x : X
    --> ⊢ (dd v (fun x => 1 - ↑bu (↑n * Q (oo w) x)) x * f x) ^ 2 ≤ C ^ 2 * (4 * Q (oo w) v) * ((f * f) x / Q (oo w) x)
    have d := (ld (Sm.df (f := fun x => 1 - bu (n * Q (oo w) x)) (by unfold Sm; fun_prop) x) v).unique
      (((bs.differentiable (by simp) _).hasDerivAt.comp (0:ℝ) ((ld (Sm.df (Q_cd (oo w)) x) v).const_mul (n:ℝ))).const_sub 1)
    --> d : dd v (fun x => 1 - ↑bu (↑n * Q (oo w) x)) x = -(deriv (↑bu) (↑n * Q (oo w) (x + 0 • v)) * (↑n * dd v (Q (oo w)) x))
    have cs : dd v (Q (oo w)) x^2 ≤ 4 * (Q (oo w) x * Q (oo w) v) := by
      rw [dd_Q, Q_oo, Q_oo, mul_pow]; /-> ⊢ 2 ^ 2 * (∑ k, (∑ i, w i * x.ofLp (i, k)) * ∑ i, w i * v.ofLp (i, k)) ^ 2 ≤ 4 * ((∑ k, (∑ i, w i * x.ofLp (i, k)) ^ 2) * ∑ k, (∑ i, w i * v.ofLp (i, k)) ^ 2) -/ exact mul_le_mul (by norm_num) (Finset.sum_mul_sq_le_sq_mul_sq _ _ _) (sq_nonneg _) (by simp)
    rw [d]; simp only [zero_smul, add_zero, Pi.mul_apply]
    --> ⊢ (-(deriv (↑bu) (↑n * Q (oo w) x) * (↑n * dd v (Q (oo w)) x)) * f x) ^ 2 ≤ C ^ 2 * (4 * Q (oo w) v) * (f x * f x / Q (oo w) x)
    have v0 := Q_nn (oo_psd w) v
    --> v0 : 0 ≤ Q (oo w) v
    rcases (Q_nn (oo_psd w) x).eq_or_lt with z | z
    --> z : 0 = Q (oo w) x
    · simp [← z] at cs ⊢; /-> cs : dd v (Q (oo w)) x = 0  ⊢ (deriv (↑bu) 0 = 0 ∨ n = 0 ∨ dd v (Q (oo w)) x = 0) ∨ f x = 0 -/ simp [cs]
    --> z : 0 < Q (oo w) x
    calc _ = (deriv bu (n * Q (oo w) x) * n * f x)^2 * dd v (Q (oo w)) x^2 := by ring
      _ ≤ _ := mul_le_mul_of_nonneg_left cs (sq_nonneg _)
      _ = |deriv bu (n * Q (oo w) x) * (n * Q (oo w) x)|^2 * (4 * Q (oo w) v) * (f x * f x / Q (oo w) x) := by rw [sq_abs]; /-> ⊢ … = (deriv (↑bu) (↑n * Q (oo w) x) * (↑n * Q (oo w) x)) ^ 2 * (4 * Q (oo w) v) * (f x * f x / Q (oo w) x) -/ field_simp
      _ ≤ _ := mul_le_mul_of_nonneg_right (by gcongr; exact c _) (div_nonneg (mul_self_nonneg _) z.le)
  --> ⊢ ∀ᵐ (x : X), ∀ᶠ (n : ℕ) in atTop, 1 - ↑bu (↑n * Q (oo w) x) = 1
  · filter_upwards [rr_ae w0] with x hx
    --> x : X;  hx : 0 < Q (oo w) x
    filter_upwards [(tendsto_natCast_atTop_atTop.atTop_mul_const hx).eventually_ge_atTop 2] with n hn
    --> n : ℕ;  hn : 2 ≤ ↑n * Q (oo w) x
    rw [bu.zero_of_le_dist (hn.trans (by rw [dist_zero_right]; exact le_abs_self _)), sub_zero]
def Gap (m : Fin 4 → ℝ) (l K : ℝ) (g : BC) (f : X → ℝ) := 0 ≤ En m l f + K * (∫ x, f x * g x)^2
lemma Conv.gap {F f m l K g} (h : Conv F f) (k : ∀ n, Gap m l K g (F n)) : Gap m l K g f :=
  ge_of_tendsto' ((h.1 m l).add (((h.2 g).pow 2).const_mul K)) k
lemma gap_ext {m l K g} (h : ∀ f, Sm f → HasCompactSupport f → Ev f → (∀ a x, Q (oo (W a)) x = 0 → ∀ᶠ y in 𝓝 x, f y = 0) → Gap m l K g f)
    {f} (fe : FE f) (e : Ev f) : Gap m l K g f := by
  have A (S : Finset (Fin 6)) : ∀ f, Sm f → HasCompactSupport f → Ev f → (∀ a ∉ S, ∀ x, Q (oo (W a)) x = 0 → ∀ᶠ y in 𝓝 x, f y = 0) → Gap m l K g f := by
    induction S using Finset.induction with
    --> ⊢ ∀ (f : X → ℝ), Sm f → HasCompactSupport f → Ev f → (∀ a ∉ ∅, …) → Gap m l K g f
    | empty => simpa using h
    | insert a S _ ih =>
      --> a : Fin 6;  a✝ : a ∉ S
      --> ih : ∀ (f : X → ℝ), Sm f → HasCompactSupport f → Ev f → (∀ a ∉ S, ∀ (x : X), Q (oo (W a)) x = 0 → ∀ᶠ (y : X) in 𝓝 x, f y = 0) → Gap m l K g f
      --> ⊢ ∀ (f : X → ℝ), Sm f → HasCompactSupport f → Ev f → (∀ a_4 ∉ insert a S, ∀ (x : X), Q (oo (W a_4)) x = 0 → ∀ᶠ (y : X) in 𝓝 x, f y = 0) → Gap m l K g f
      have bs : ContDiff ℝ (⊤:ℕ∞) bu := bu.contDiff
      refine fun f s k e z => (innerc s k (W0 a)).gap fun n => ih _ (.mul (by fun_prop) s) k.mul_left (fun x => by simp [e x]) fun b hb x hx => ?_
      --> fe : FE f✝;  e✝ : Ev f✝;  s : Sm f;  k : HasCompactSupport f
      --> z : ∀ a_1 ∉ insert a S, ∀ (x : X), Q (oo (W a_1)) x = 0 → ∀ᶠ (y : X) in 𝓝 x, f y = 0;  n : ℕ
      --> b : Fin 6;  hb : b ∉ S;  x : X;  hx : Q (oo (W b)) x = 0
      --> ⊢ ∀ᶠ (y : X) in 𝓝 x, (1 - ↑bu (↑n * Q (oo (W a)) y)) * f y = 0
      by_cases ab : b = a
      --> ab : b = a
      · subst ab
        --> z : ∀ a ∉ insert b S, ∀ (x : X), Q (oo (W a)) x = 0 → ∀ᶠ (y : X) in 𝓝 x, f y = 0
        --> ⊢ ∀ᶠ (y : X) in 𝓝 x, (1 - ↑bu (↑n * Q (oo (W b)) y)) * f y = 0
        filter_upwards [(((Q_c (oo (W b))).const_mul (n:ℝ)).tendsto' x 0 (by simp [hx])).eventually bu.eventuallyEq_one] with y hy
        --> y : X;  hy : ↑bu (↑n * Q (oo (W b)) y) = 1 (↑n * Q (oo (W b)) y)
        simp [hy]
      --> ab : ¬b = a
      · filter_upwards [z b (by simp [ab, hb]) x hx] with y hy; /-> y : X;  hy : f y = 0 -/ simp [hy]
  obtain ⟨c, a, b⟩ := outer fe
  --> c : ℕ → ℝ → ℝ
  --> a : ∀ (n : ℕ), (Sm fun x => c n (Q 1 x) * f x) ∧ HasCompactSupport fun x => c n (Q 1 x) * f x
  --> b : Conv (fun n x => c n (Q 1 x) * f x) f
  exact b.gap fun n => A .univ _ (a n).1 (a n).2 (fun x => by simp [e x]) (by simp)
lemma uneven {m : Fin 4 → ℝ} {l} (m0 : ∀ i, 0 ≤ m i) (h : ∀ f, Sm f → HasCompactSupport f → Ev f → 0 ≤ En m l f)
    {f} (s : Sm f) (k : HasCompactSupport f) : 0 ≤ En m l f := by
  have F := fe_cs s k
  --> F : FE f
  let H (x) := (f x^2 + f (-x)^2)/2
  have H0 (x) : 0 ≤ H x := by positivity
  let g (t : ℝ) (x) := √(H x + t^2) - t
  have av {u : X → ℝ} (i : Integrable u) : HI volume (fun x => (u x + u (-x))/2) (∫ x, u x) :=
    HI.cg (f := fun x => 1/2 * (u x + u (-x))) (g := fun x => (u x + u (-x))/2) (((hi i).add ⟨i.comp_neg, integral_neg_eq_self u _⟩).mul (1/2)) (fun x => by ring) (by ring)
  have gs {t} (t0 : 0 < t) : Sm (g t) := (ContDiff.sqrt (by unfold Sm at s; fun_prop) fun x => by positivity).sub contDiff_const
  have gk {t} (t0 : 0 < t) : HasCompactSupport (g t) :=
    k.comp₂_left (m := fun a b => √((a^2+b^2)/2 + t^2) - t) (k.comp_homeomorph (Homeomorph.neg X)) (by simp [t0.le])
  have p := (av (F.v l)).cg (g := fun x => (V x - l) * H x) (fun x => by simp only [V, rr, Q_neg, H]; ring) rfl
  --> p : HI volume (fun x => (V x - l) * H x) (∫ (x : X), (V x - l) * f x * f x)
  have lim : Tendsto (fun t => ∫ x, (V x - l) * g t x * g t x) (𝓝[>] 0) (𝓝 (∫ x, (V x - l) * H x)) := by
    refine tendsto_integral_filter_of_dominated_convergence _ (eventually_nhdsWithin_of_forall fun t t0 => ((fe_cs (gs t0) (gk t0)).v l).1)
      (eventually_nhdsWithin_of_forall fun t (t0 : 0 < t) => .of_forall fun x => ?_) p.1.norm (.of_forall fun x => ?_)
    --> t : ℝ;  t0 : 0 < t;  x : X  ⊢ ‖(V x - l) * g t x * g t x‖ ≤ ‖(V x - l) * H x‖
    · rw [mul_assoc, norm_mul, norm_mul _ (H x), Real.norm_of_nonneg (H0 x), Real.norm_of_nonneg (mul_self_nonneg _)]
      --> ⊢ ‖V x - l‖ * (g t x * g t x) ≤ ‖V x - l‖ * H x
      gcongr; simp only [g]
      --> ⊢ (√(H x + t ^ 2) - t) * (√(H x + t ^ 2) - t) ≤ H x
      nlinarith [sq_sqrt (add_nonneg (H0 x) (sq_nonneg t)), le_sqrt_of_sq_le (le_add_of_nonneg_left (a := t^2) (H0 x))]
    --> x : X  ⊢ Tendsto (fun n => (V x - l) * g n x * g n x) (𝓝[>] 0) (𝓝 ((V x - l) * H x))
    · exact (Continuous.tendsto' (by fun_prop) _ _ (by simp [g, mul_assoc, H0])).mono_left nhdsWithin_le_nhds
  rw [p.2] at lim
  --> lim : Tendsto (fun t => ∫ (x : X), (V x - l) * g t x * g t x) (𝓝[>] 0) (𝓝 (∫ (x : X), (V x - l) * f x * f x))
  refine ge_of_tendsto (lim.const_add _) (eventually_nhdsWithin_of_forall fun t (t0 : 0 < t) => (h _ (gs t0) (gk t0) fun x => by simp [g, H, add_comm]).trans ?_)
  --> t : ℝ;  t0 : 0 < t  ⊢ En m l (g t) ≤ (∫ (x : X), kin m f f x) + ∫ (x : X), (V x - l) * g t x * g t x
  refine add_le_add ((hi ((fe_cs (gs t0) (gk t0)).kin m).1).le (av (F.kin m).1) fun x => ?_) le_rfl
  --> x : X  ⊢ kin m (g t) (g t) x ≤ (kin m f f x + kin m f f (-x)) / 2
  simp only [kin, ← Finset.sum_add_distrib, Finset.sum_div, ← mul_add, mul_div_assoc]
  --> ⊢ ∑ i, ∑ k, m i * (dd (dv i k) (g t) x * dd (dv i k) (g t) x) ≤ ∑ x_1, ∑ x_2, m x_1 * ((dd (dv x_1 x_2) f x * dd (dv x_1 x_2) f x + dd (dv x_1 x_2) f (-x) * dd (dv x_1 x_2) f (-x)) / 2)
  refine Finset.sum_le_sum fun i _ => Finset.sum_le_sum fun j _ => mul_le_mul_of_nonneg_left ?_ (m0 i)
  --> i : Fin 4;  x✝¹ : i ∈ Finset.univ;  j : Fin 3;  x✝ : j ∈ Finset.univ
  --> ⊢ dd (dv i j) (g t) x * dd (dv i j) (g t) x ≤ (dd (dv i j) f x * dd (dv i j) f x + dd (dv i j) f (-x) * dd (dv i j) f (-x)) / 2
  generalize dv i j = v
  --> v : X  ⊢ dd v (g t) x * dd v (g t) x ≤ (dd v f x * dd v f x + dd v f (-x) * dd v f (-x)) / 2
  have n : HasDerivAt (fun t : ℝ => f (-(x + t • v))) (-dd v f (-x)) 0 := by simpa [dd, add_comm] using ld (s.df (-x)) (-v)
  have d := (ld ((gs t0).df x) v).unique (((((((ld (s.df x) v).fun_pow 2).fun_add (n.fun_pow 2)).div_const 2).add_const (t^2)).sqrt (by positivity)).sub_const t)
  --> d : dd v (g t) x = (↑2 * f (x + 0 • v) ^ (2 - 1) * dd v f x + ↑2 * f (-(x + 0 • v)) ^ (2 - 1) * -dd v f (-x)) / 2 / (2 * √((f (x + 0 • v) ^ 2 + f (-(x + 0 • v)) ^ 2) / 2 + t ^ 2))
  rw [← sq, d, div_pow, mul_pow, sq_sqrt (by positivity), div_le_iff₀ (by positivity)]
  --> ⊢ ((↑2 * f (x + 0 • v) ^ (2 - 1) * dd v f x + ↑2 * f (-(x + 0 • v)) ^ (2 - 1) * -dd v f (-x)) / 2) ^ 2 ≤ … * (2 ^ 2 * ((f (x + 0 • v) ^ 2 + f (-(x + 0 • v)) ^ 2) / 2 + t ^ 2))
  norm_num
  --> ⊢ ((2 * f x * dd v f x + -(2 * f (-x) * dd v f (-x))) / 2) ^ 2 ≤ … * (4 * ((f x ^ 2 + f (-x) ^ 2) / 2 + t ^ 2))
  nlinarith [sq_nonneg (f x * dd v f (-x) + f (-x) * dd v f x), sq_nonneg (t * dd v f x), sq_nonneg (t * dd v f (-x))]
end S
end
noncomputable section
namespace S
open Real Set Filter Topology Matrix
abbrev Y := Fin 4 → Space
def ms : Fin 4 → ℝ := ![273.132, 966.1, 966.1, 5496.92154]
def mm (i : Fin 4) : ℝ := 1 / (2 * ms i)
lemma mm0 (i) : 0 ≤ mm i := by fin_cases i <;> norm_num [mm, ms]
def MT : ℝ := 7702.25354
def cl : Y ≃ₗ[ℝ] X × Space where
  toFun y := (WithLp.toLp 2 fun z => y (![0,1,2] z.1) z.2 - y 3 z.2, WithLp.toLp 2 fun k => ∑ i, ms i / MT * y i k)
  invFun z i := WithLp.toLp 2 fun k => z.2 k + ![z.1 (0,k), z.1 (1,k), z.1 (2,k), 0] i - (ms 0 * z.1 (0,k) + ms 1 * z.1 (1,k) + ms 2 * z.1 (2,k)) / MT
  map_add' x y := by ext <;> simp [Fin.sum_univ_four] <;> ring
  map_smul' x y := by ext <;> simp [Fin.sum_univ_four] <;> ring
  left_inv y := by ext i k; /-> i : Fin 4;  k : Fin 3  ⊢ ((fun z i => WithLp.toLp 2 fun k => z.2.ofLp k + ![z.1.ofLp (0, k), z.1.ofLp (1, k), z.1.ofLp (2, k), 0] i - (ms 0 * z.1.ofLp (0, k) + ms 1 * z.1.ofLp (1, k) + ms 2 * z.1.ofLp (2, k)) / MT) ((fun y => (WithLp.toLp 2 fun z => (y (![0, 1, 2] z.1)).ofLp z.2 - (y 3).ofLp z.2, WithLp.toLp 2 fun k => ∑ i, ms i / MT * (y i).ofLp k)) y) i).ofLp k = (y i).ofLp k -/ fin_cases i <;> simp [Fin.sum_univ_four, ms, MT] <;> ring
  right_inv z := by
    --> ⊢ (fun y => (WithLp.toLp 2 fun z => (y (![0, 1, 2] z.1)).ofLp z.2 - (y 3).ofLp z.2, WithLp.toLp 2 fun k => ∑ i, ms i / MT * (y i).ofLp k)) ((fun z i => WithLp.toLp 2 fun k => z.2.ofLp k + ![z.1.ofLp (0, k), z.1.ofLp (1, k), z.1.ofLp (2, k), 0] i - (ms 0 * z.1.ofLp (0, k) + ms 1 * z.1.ofLp (1, k) + ms 2 * z.1.ofLp (2, k)) / MT) z) = z
    refine Prod.ext ?_ ?_
    --> ⊢ (… …).1 = z.1
    · ext ⟨i,k⟩; /-> i k : Fin 3  ⊢ ….ofLp (i, k) = z.1.ofLp (i, k) -/ fin_cases i <;> simp
    --> ⊢ (… …).2 = z.2
    · ext k; simp [Fin.sum_univ_four, ms, MT]; /-> k : Fin 3  ⊢ (long) -/ ring
def ce : Y ≃L[ℝ] X × Space := cl.toContinuousLinearEquiv
lemma ce1 (y i k) : (ce y).1 (i,k) = y (![0,1,2] i) k - y 3 k := rfl
lemma ce2 (y k) : (ce y).2 k = ∑ i, ms i / MT * y i k := rfl
lemma jac : ∃ c > (0:ℝ), ∀ F a, HI (volume.prod volume) F a → HI volume (fun y => F (ce y)) (c*a) := by
  have : (volume : Measure Y).IsAddHaarMeasure := Measure.pi.isAddHaarMeasure _
  have : (Measure.map ce (volume : Measure Y)).IsAddHaarMeasure := ce.isAddHaarMeasure_map _
  have e := Measure.isAddLeftInvariant_eq_smul (Measure.map ce (volume : Measure Y)) (volume.prod volume)
  --> e : Measure.map (⇑ce) volume = (Measure.map (⇑ce) volume).addHaarScalarFactor (volume.prod volume) • volume.prod volume
  have p := Measure.addHaarScalarFactor_pos_of_isAddHaarMeasure (Measure.map ce (volume : Measure Y)) (volume.prod volume)
  --> p : 0 < (Measure.map (⇑ce) volume).addHaarScalarFactor (volume.prod volume)
  generalize Measure.addHaarScalarFactor (Measure.map ce (volume : Measure Y)) (volume.prod volume) = c at e p
  --> c : NNReal;  e : Measure.map (⇑ce) volume = c • volume.prod volume;  p : 0 < c
  have m : MeasurableEmbedding ce := ce.toHomeomorph.measurableEmbedding
  refine ⟨c, p, fun F a h => ⟨m.integrable_map_iff.1 ?_, ?_⟩⟩
  --> F : X × Space → ℝ;  a : ℝ;  h : HI (volume.prod volume) F a
  --> ⊢ Integrable F (Measure.map (⇑ce) volume)
  · rw [e]; /-> ⊢ Integrable F (c • volume.prod volume) -/ exact h.1.smul_measure_nnreal
  --> F : X × Space → ℝ;  a : ℝ;  h : HI (volume.prod volume) F a
  --> ⊢ ∫ (x : Y), (fun y => F (ce y)) x = ↑c * a
  · rw [← m.integral_map, e, integral_smul_nnreal_measure, h.2]; /-> ⊢ c • a = ↑c * a -/ rfl
lemma pot (y) : particles.potential y = V (ce y).1 := by
  have n (i j) : ‖y i - y j‖ = √(∑ k, (y i k - y j k)^2) := by simp [EuclideanSpace.norm_eq]
  simp only [particles, moving, n, ← Finset.filter_gt_eq_Iio, Finset.sum_filter]
  --> ⊢ ∑ x, ((∑ x_1, if x_1 < x then ![1, -1, -1, 1] x * ![1, -1, -1, 1] x_1 / √(∑ x_2, ((y x).ofLp x_2 - (y x_1).ofLp x_2) ^ 2) else 0) + (List.map (fun n => ![1, -1, -1, 1] x * n.1 / ‖y x - n.2‖) []).sum) + nuclearRepulsion [] = V (ce y).1
  simp [nuclearRepulsion, Fin.sum_univ_four, V, Fin.sum_univ_six, rr, Q_oo, Fin.sum_univ_three, W, ch, ce1]
  ring_nf
def es (k : Fin 3) : Space := EuclideanSpace.single k 1
lemma kine {F : X × Space → ℝ} (y) : kinetic particles.mass (F ∘ ce) y =
    (∑ i, ∑ k, mm i * fderiv ℝ F (ce y) (dv i k, 0)^2) + ∑ k, fderiv ℝ F (ce y) (0, es k)^2 / (2*MT) := by
  have e (i k) : ce (Pi.single i (EuclideanSpace.single k 1)) = (dv i k, 0) + (ms i / MT) • (0, es k) := by
    refine Prod.ext ?_ ?_
    --> ⊢ (ce (Pi.single i (EuclideanSpace.single k 1))).1 = ((dv i k, 0) + (ms i / MT) • (0, es k)).1
    · ext ⟨j,l⟩; rw [ce1]; /-> j l : Fin 3  ⊢ (Pi.single i (EuclideanSpace.single k 1) (![0, 1, 2] j)).ofLp l - (Pi.single i (EuclideanSpace.single k 1) 3).ofLp l = ….ofLp (j, l) -/ by_cases h : l = k <;> fin_cases i <;> fin_cases j <;> simp [dv, DV, h]
    --> ⊢ (ce (Pi.single i (EuclideanSpace.single k 1))).2 = ((dv i k, 0) + (ms i / MT) • (0, es k)).2
    · ext l; rw [ce2]; /-> l : Fin 3  ⊢ ∑ i_1, ms i_1 / MT * (Pi.single i (EuclideanSpace.single k 1) i_1).ofLp l = ….ofLp l -/ fin_cases i <;> simp [es, Fin.sum_univ_four]
  have : particles.mass = ms := rfl
  simp only [kinetic, ce.comp_right_fderiv, ContinuousLinearMap.comp_apply, ContinuousLinearEquiv.coe_coe, e, map_add, map_smul, this]
  --> ⊢ ∑ x, ∑ x_1, ((fderiv ℝ F (ce y)) (dv x x_1, 0) + (ms x / MT) • (fderiv ℝ F (ce y)) (0, es x_1)) ^ 2 / (2 * ms x) = …
  have z (k) : ((dv 3 k, 0) : X × Space) = -((dv 0 k, 0) + (dv 1 k, 0) + (dv 2 k, 0)) := by
    refine Prod.ext ?_ (by simp)
    --> ⊢ (dv 3 k, 0).1 = (-((dv 0 k, 0) + (dv 1 k, 0) + (dv 2 k, 0))).1
    ext ⟨j,l⟩; /-> j l : Fin 3  ⊢ (dv 3 k, 0).1.ofLp (j, l) = (-((dv 0 k, 0) + (dv 1 k, 0) + (dv 2 k, 0))).1.ofLp (j, l) -/ by_cases h : l = k <;> fin_cases j <;> simp [dv, DV, h]
  simp only [Fin.sum_univ_four, z, map_neg, map_add]
  simp [Fin.sum_univ_four, Fin.sum_univ_three, mm, ms, MT]; ring
lemma lower {l} (h : ∀ f, Sm f → HasCompactSupport f → 0 ≤ En mm l f) {ψ} (s : particles.IsState ψ) : l ≤ particles.energy ψ := by
  obtain ⟨sm, cs, -, n⟩ := s
  --> sm : ContDiff ℝ (↑⊤) ψ;  cs : HasCompactSupport ψ;  n : ∫ (x : Fin 4 → Space), ψ x ^ 2 = 1
  have ki : Integrable (kinetic particles.mass ψ) := integrable_finset_sum _ fun i _ => integrable_finset_sum _ fun k _ => Integrable.div_const (by
    --> i : Fin 4;  x✝¹ : i ∈ Finset.univ;  k : Fin 3;  x✝ : k ∈ Finset.univ
    --> ⊢ Integrable (fun a => (fderiv ℝ ψ a) (Pi.single i (EuclideanSpace.single k 1)) ^ 2) volume
    simp only [sq]
    --> ⊢ Integrable (fun a => … * (fderiv ℝ ψ a) (Pi.single i (EuclideanSpace.single k 1))) volume
    have c := (sm.continuous_fderiv (by simp)).clm_apply (continuous_const (y := (Pi.single i (EuclideanSpace.single k 1) : Y)))
    --> c : Continuous fun x => (fderiv ℝ ψ x) (Pi.single i (EuclideanSpace.single k 1))
    exact (c.mul c).integrable_of_hasCompactSupport (cs.fderiv_apply ℝ _).mul_left) _
  obtain ⟨F, s, k, rfl⟩ : ∃ F : X × Space → ℝ, ContDiff ℝ (⊤:ℕ∞) F ∧ HasCompactSupport F ∧ ψ = F ∘ ce :=
    ⟨ψ ∘ ce.symm, sm.comp ce.symm.contDiff, cs.comp_homeomorph ce.symm.toHomeomorph, by ext; /-> x✝ : Fin 4 → Space  ⊢ ψ x✝ = ((ψ ∘ ⇑ce.symm) ∘ ⇑ce) x✝ -/ simp⟩
  --> ⊢ l ≤ particles.energy (F ∘ ⇑ce)
  obtain ⟨c, c0, j⟩ := jac
  --> c : ℝ;  c0 : c > 0
  --> j : ∀ (F : X × Space → ℝ) (a : ℝ), HI (volume.prod volume) F a → HI volume (fun y => F (ce y)) (c * a)
  have i1 : Integrable (fun z => ∑ i, ∑ k, mm i * fderiv ℝ F z (dv i k, 0)^2) (volume.prod volume) :=
    integrable_finset_sum _ fun i _ => integrable_finset_sum _ fun l _ => Integrable.const_mul (by
      --> h : ∀ (f : X → ℝ), Sm f → HasCompactSupport f → 0 ≤ En mm l✝ f;  i : Fin 4;  x✝¹ : i ∈ Finset.univ
      --> l : Fin 3;  x✝ : l ∈ Finset.univ
      --> ⊢ Integrable (fun z => (fderiv ℝ F z) (dv i l, 0) ^ 2) (volume.prod volume)
      simp only [sq]
      --> ⊢ Integrable (fun z => (fderiv ℝ F z) (dv i l, 0) * (fderiv ℝ F z) (dv i l, 0)) (volume.prod volume)
      have c := (s.continuous_fderiv (by simp)).clm_apply (continuous_const (y := (dv i l, (0:Space))))
      --> c0 : c✝ > 0
      --> j : ∀ (F : X × Space → ℝ) (a : ℝ), HI (volume.prod volume) F a → HI volume (fun y => F (ce y)) (c✝ * a)
      --> c : Continuous fun x => (fderiv ℝ F x) (dv i l, 0)
      exact (c.mul c).integrable_of_hasCompactSupport (k.fderiv_apply ℝ _).mul_left) _
  have i2 : Integrable (fun z => (V z.1 - l) * F z * F z) (volume.prod volume) := by
    obtain ⟨u, u1, -, u2, -⟩ := exists_continuous_one_zero_of_isCompact (k.image continuous_fst) isClosed_empty (disjoint_empty _)
    --> u : C(X, ℝ);  u1 : EqOn (⇑u) 1 (Prod.fst '' tsupport F);  u2 : HasCompactSupport ⇑u
    obtain ⟨v, v1, -, v2, -⟩ := exists_continuous_one_zero_of_isCompact (k.image continuous_snd) isClosed_empty (disjoint_empty _)
    --> v : C(Space, ℝ);  v1 : EqOn (⇑v) 1 (Prod.snd '' tsupport F);  v2 : HasCompactSupport ⇑v
    have c := s.continuous.mul s.continuous
    --> c0 : c✝ > 0
    --> j : ∀ (F : X × Space → ℝ) (a : ℝ), HI (volume.prod volume) F a → HI volume (fun y => F (ce y)) (c✝ * a)
    --> c : Continuous (F * F)
    obtain ⟨C, b⟩ := c.bounded_above_of_compact_support k.mul_left
    --> C : ℝ;  b : ∀ (x : X × Space), ‖(F * F) x‖ ≤ C
    refine (((vi_cs u.continuous u2 l).mul_prod (v.continuous.integrable_of_hasCompactSupport (μ := volume) v2)).mul_bdd c.aestronglyMeasurable (.of_forall b)).congr (.of_forall fun z => ?_)
    --> z : X × Space
    --> ⊢ (fun x => (V x.1 - l) * u x.1 * v x.2 * (F * F) x) z = (fun z => (V z.1 - l) * F z * F z) z
    by_cases e : F z = 0
    --> e : F z = 0
    · simp [e]
    --> e : ¬F z = 0
    · simp [u1 ⟨z, subset_tsupport _ e, rfl⟩, v1 ⟨z, subset_tsupport _ e, rfl⟩, mul_assoc]
  have i := ((hi i1).add (hi i2)).1
  --> i : Integrable (fun x => ∑ i, ∑ k, mm i * (fderiv ℝ F x) (dv i k, 0) ^ 2 + (V x.1 - l) * F x * F x) (volume.prod volume)
  have := ((j _ _ ⟨i, integral_prod_symm _ i⟩).add (HI.mul ⟨integrable_of_integral_eq_one n, n⟩ l)).le
    (hi ((((hi ki).add (j _ _ (hi i2))).add (HI.mul ⟨integrable_of_integral_eq_one n, n⟩ l)).cg
      (g := fun y => kinetic particles.mass (F ∘ ce) y + particles.potential y * (F ∘ ce) y^2) (fun y => by simp [pot]; ring) rfl).1) (fun y => by
      --> y : Y
      --> ⊢ ∑ i, ∑ k, mm i * (fderiv ℝ F (ce y)) (dv i k, 0) ^ 2 + (V (ce y).1 - l) * F (ce y) * F (ce y) + l * (F ∘ ⇑ce) y ^ 2 ≤ kinetic particles.mass (F ∘ ⇑ce) y + particles.potential y * (F ∘ ⇑ce) y ^ 2
      have : 0 ≤ ∑ k, fderiv ℝ F (ce y) (0, es k)^2 / (2*MT) := by unfold MT; /-> ⊢ 0 ≤ ∑ k, (fderiv ℝ F (ce y)) (0, es k) ^ 2 / (2 * 7702.25354) -/ positivity
      simp only [kine, pot, Function.comp_apply]; /-> ⊢ … + l * F (ce y) ^ 2 ≤ ∑ i, ∑ k, mm i * (fderiv ℝ F (ce y)) (dv i k, 0) ^ 2 + ∑ k, (fderiv ℝ F (ce y)) (0, es k) ^ 2 / (2 * MT) + V (ce y).1 * F (ce y) ^ 2 -/ linarith)
  --> this : (c * ∫ (y : Space) (x : X), ∑ i, ∑ k, mm i * (fderiv ℝ F (x, y)) (dv i k, 0) ^ 2 + (V (x, y).1 - l) * F (x, y) * F (x, y)) + l * 1 ≤ ∫ (x : Y), kinetic particles.mass (F ∘ ⇑ce) x + particles.potential x * (F ∘ ⇑ce) x ^ 2
  refine le_trans ?_ this
  --> ⊢ l ≤ (c * ∫ (y : Space) (x : X), ∑ i, ∑ k, mm i * (fderiv ℝ F (x, y)) (dv i k, 0) ^ 2 + (V (x, y).1 - l) * F (x, y) * F (x, y)) + l * 1
  rw [mul_one]
  --> ⊢ l ≤ (c * ∫ (y : Space) (x : X), ∑ i, ∑ k, mm i * (fderiv ℝ F (x, y)) (dv i k, 0) ^ 2 + (V (x, y).1 - l) * F (x, y) * F (x, y)) + l
  refine le_add_of_nonneg_left (mul_nonneg c0.le (integral_nonneg fun R => ?_))
  --> R : Space
  --> ⊢ 0 R ≤ ∫ (x : X), ∑ i, ∑ k, mm i * (fderiv ℝ F (x, R)) (dv i k, 0) ^ 2 + (V (x, R).1 - l) * F (x, R) * F (x, R)
  have a : Sm fun x => F (x,R) := s.comp (by fun_prop)
  have b : HasCompactSupport fun x => F (x,R) := .intro (k.image continuous_fst) fun x hx => by_contra fun e => hx ⟨_, subset_tsupport _ e, rfl⟩
  have d (v x) : dd v (fun x => F (x,R)) x = fderiv ℝ F (x,R) (v,0) :=
    DFunLike.congr_fun ((s.differentiable (by simp) _).hasFDerivAt.comp x (hasFDerivAt_prodMk_left (𝕜 := ℝ) x R)).fderiv v
  exact (h _ a b).trans (((hi ((fe_cs a b).kin mm).1).add (hi ((fe_cs a b).v l))).cg (fun x => by simp only [kin, d, sq]) rfl).2.ge
def sg : Equiv.Perm (Fin 3) := ⟨![0,2,1], ![0,2,1], by decide, by decide⟩
def sx : X ≃ₗᵢ[ℝ] X := LinearIsometryEquiv.piLpCongrLeft 2 ℝ ℝ (sg.prodCongr (Equiv.refl (Fin 3)))
lemma sx_ap (x i k) : sx x (i,k) = x (![0,2,1] i,k) := rfl
lemma flat {a b : ℝ} (h : a < 0) : ∃ g : Space → ℝ, ContDiff ℝ (⊤:ℕ∞) g ∧ HasCompactSupport g ∧ ∃ n t, HI volume (fun x => g x * g x) n ∧
    HI volume (fun x => ∑ k, fderiv ℝ g x (es k) * fderiv ℝ g x (es k)) t ∧ 0 < n ∧ a * n + b * t < 0 := by
  let g : ContDiffBump (0:Space) := ⟨1, 2, by simp, by simp⟩
  have s : ContDiff ℝ (⊤:ℕ∞) g := g.contDiff
  have k := g.hasCompactSupport
  --> k : HasCompactSupport ↑g
  have i1 : Integrable fun x => g x * g x := (s.continuous.mul s.continuous).integrable_of_hasCompactSupport k.mul_left
  have i2 : Integrable fun x => ∑ k, fderiv ℝ g x (es k) * fderiv ℝ g x (es k) := integrable_finset_sum _ fun l _ => by
    --> l : Fin 3;  x✝ : l ∈ Finset.univ
    --> ⊢ Integrable (fun x => (fderiv ℝ (↑g) x) (es l) * (fderiv ℝ (↑g) x) (es l)) volume
    have c := (s.continuous_fderiv (by simp)).clm_apply (continuous_const (y := es l))
    --> c : Continuous fun x => (fderiv ℝ (↑g) x) (es l)
    exact (c.mul c).integrable_of_hasCompactSupport (k.fderiv_apply ℝ _).mul_left
  have p : 0 < ∫ x, g x * g x := (s.continuous.mul s.continuous).integral_pos_of_hasCompactSupport_nonneg_nonzero (x := 0) k.mul_left (fun _ => mul_self_nonneg _)
    (by simp [g.one_of_mem_closedBall (Metric.mem_closedBall_self g.rIn_pos.le)])
  obtain ⟨t, t0, ht⟩ := (ContinuousAt.eventually_lt (x₀ := (0:ℝ)) (f := fun t : ℝ => a * (∫ x, g x * g x) + b * (t^2 * ∫ x, ∑ k, fderiv ℝ g x (es k) * fderiv ℝ g x (es k)))
    (g := fun _ => 0) (by fun_prop) (by fun_prop) (by simpa using mul_neg_of_neg_of_pos h p)).exists_gt
  --> t : ℝ;  t0 : 0 < t
  --> ht : (a * ∫ (x : Space), ↑g x * ↑g x) + b * (t ^ 2 * ∫ (x : Space), ∑ k, (fderiv ℝ (↑g) x) (es k) * (fderiv ℝ (↑g) x) (es k)) < 0
  have sc {u : Space → ℝ} (i : Integrable u) : HI volume (fun x => u (t • x)) ((t^3)⁻¹ * ∫ x, u x) :=
    ⟨i.comp_smul t0.ne', by simpa using Measure.integral_comp_smul_of_nonneg volume u t (hR := t0.le)⟩
  refine ⟨fun x => g (t • x), s.comp (by fun_prop), k.comp_smul t0.ne', _, _, sc i1, ((sc i2).mul (t^2)).cg (fun x => ?_) rfl, by positivity, ?_⟩
  --> x : Space
  --> ⊢ t ^ 2 * ∑ k, (fderiv ℝ (↑g) (t • x)) (es k) * (fderiv ℝ (↑g) (t • x)) (es k) = ∑ k, (fderiv ℝ (fun x => ↑g (t • x)) x) (es k) * (fderiv ℝ (fun x => ↑g (t • x)) x) (es k)
  · rw [fderiv_comp_smul]; simp [Fin.sum_univ_three]; ring
  --> ⊢ a * ((t ^ 3)⁻¹ * ∫ (x : Space), ↑g x * ↑g x) + b * (t ^ 2 * ((t ^ 3)⁻¹ * ∫ (x : Space), ∑ k, (fderiv ℝ (↑g) x) (es k) * (fderiv ℝ (↑g) x) (es k))) < 0
  · linarith [mul_neg_of_neg_of_pos ht (show 0 < (t^3)⁻¹ by positivity)]
lemma upper {l f} (s : Sm f) (k : HasCompactSupport f) (sy : ∀ x, f (sx x) = f x) (h : En mm l f < 0) : ∃ ψ, particles.IsState ψ ∧ particles.energy ψ < l := by
  have fe := fe_cs s k
  --> fe : FE f
  have i1 : Integrable fun x => f x * f x := (s.continuous.mul s.continuous).integrable_of_hasCompactSupport k.mul_left
  have p : 0 < ∫ x, f x * f x := by
    obtain ⟨x, hx⟩ := Function.ne_iff.1 (show f ≠ 0 by rintro rfl; /-> s : Sm 0;  k : HasCompactSupport 0;  sy : ∀ (x : X), 0 (sx x) = 0 x;  h : En mm l 0 < 0;  fe : FE 0;  i1 : Integrable (fun x => 0 x * 0 x) volume  ⊢ False -/ simp [En, kin, dd] at h)
    --> x : X;  hx : f x ≠ 0 x
    exact (s.continuous.mul s.continuous).integral_pos_of_hasCompactSupport_nonneg_nonzero (x := x) k.mul_left (fun _ => mul_self_nonneg _) (mul_ne_zero hx hx)
  obtain ⟨g, gs, gk, n, t, hn, ht, n0, neg⟩ := flat (b := (∫ x, f x * f x) / (2*MT)) h
  --> g : Space → ℝ;  gs : ContDiff ℝ (↑⊤) g;  gk : HasCompactSupport g;  n t : ℝ
  --> hn : HI volume (fun x => g x * g x) n
  --> ht : HI volume (fun x => ∑ k, (fderiv ℝ g x) (es k) * (fderiv ℝ g x) (es k)) t;  n0 : 0 < n
  --> neg : En mm l f * n + (∫ (x : X), f x * f x) / (2 * MT) * t < 0
  obtain ⟨c, c0, j⟩ := jac
  --> c : ℝ;  c0 : c > 0
  --> j : ∀ (F : X × Space → ℝ) (a : ℝ), HI (volume.prod volume) F a → HI volume (fun y => F (ce y)) (c * a)
  have pr {u : X → ℝ} {v : Space → ℝ} {a b} (h : HI volume u a) (k : HI volume v b) :=
    j (fun z => u z.1 * v z.2) (a*b) ⟨h.1.mul_prod k.1, by rw [integral_prod_mul, h.2, k.2]⟩
  --> pr : ∀ {u : X → ℝ} {v : Space → ℝ} {a b : ℝ}, HI volume u a → HI volume v b → HI volume (fun y => u (ce y).1 * v (ce y).2) (c * (a * b))
  obtain ⟨z, z0, ze⟩ : ∃ z > 0, z^2 * (c * ((∫ x, f x * f x) * n)) = 1 :=
    ⟨√(c * ((∫ x, f x * f x) * n))⁻¹, by positivity, by rw [sq_sqrt (by positivity), inv_mul_cancel₀ (by positivity)]⟩
  let F (x : X × Space) := z * (f x.1 * g x.2)
  have N : HI volume (fun y => (F ∘ ce) y^2) 1 := ((pr (hi i1) hn).mul (z^2)).cg (fun y => by simp [F]; ring) ze
  have K : HasCompactSupport F := .intro (IsCompact.prod k gk) fun x hx => by
    --> x : X × Space;  hx : x ∉ tsupport f ×ˢ tsupport g  ⊢ F x = 0
    rcases not_and_or.1 hx with e | e <;> simp [F, image_eq_zero_of_notMem_tsupport e]
  have d (x v) : fderiv ℝ F x v = z * (f x.1 * fderiv ℝ g x.2 v.2 + g x.2 * dd v.1 f x.1) :=
    DFunLike.congr_fun ((((s.df _).hasFDerivAt.comp x hasFDerivAt_fst).mul ((gs.differentiable (by simp) _).hasFDerivAt.comp x hasFDerivAt_snd)).const_mul z).fderiv v
  refine ⟨F ∘ ce, ⟨.comp (by unfold Sm at s; fun_prop) ce.contDiff, K.comp_homeomorph ce.toHomeomorph, ?_, N.2⟩, ?_⟩
  --> ⊢ particles.Allowed (F ∘ ⇑ce)
  · intro a b ab e y
    --> a b : Fin 4;  ab : a ≠ b;  e : ![0, 1, 1, 2] a = ![0, 1, 1, 2] b;  y : Fin 4 → Space
    --> ⊢ (F ∘ ⇑ce) (y ∘ ⇑(Equiv.swap a b)) = if ![0, 1, 1, 2] a ∈ [1] then (F ∘ ⇑ce) y else -(F ∘ ⇑ce) y
    have : ∀ a b : Fin 4, a ≠ b → ![0,1,1,2] a = ![0,1,1,2] b → ![0,1,1,2] a ∈ [1] ∧ ⇑(Equiv.swap a b) = ![0,2,1,3] := by decide
    obtain ⟨e1, e2⟩ := this a b ab e
    --> e1 : ![0, 1, 1, 2] a ∈ [1];  e2 : ⇑(Equiv.swap a b) = ![0, 2, 1, 3]
    rw [if_pos e1, e2]
    --> ⊢ (F ∘ ⇑ce) (y ∘ ![0, 2, 1, 3]) = (F ∘ ⇑ce) y
    have : ce (y ∘ ![0,2,1,3]) = (sx (ce y).1, (ce y).2) := by
      refine Prod.ext ?_ ?_
      --> ⊢ (ce (y ∘ ![0, 2, 1, 3])).1 = (sx (ce y).1, (ce y).2).1
      · ext ⟨i,k⟩; simp only [sx_ap, ce1]; /-> i k : Fin 3  ⊢ ((y ∘ ![0, 2, 1, 3]) (![0, 1, 2] i)).ofLp k - ((y ∘ ![0, 2, 1, 3]) 3).ofLp k = (y (![0, 1, 2] (![0, 2, 1] i))).ofLp k - (y 3).ofLp k -/ fin_cases i <;> rfl
      --> ⊢ (ce (y ∘ ![0, 2, 1, 3])).2 = (sx (ce y).1, (ce y).2).2
      · ext k; simp [ce2, Fin.sum_univ_four, ms]; /-> k : Fin 3  ⊢ 273.132 / MT * (y 0).ofLp k + 966.1 / MT * (y 2).ofLp k + 966.1 / MT * (y 1).ofLp k = 273.132 / MT * (y 0).ofLp k + 966.1 / MT * (y 1).ofLp k + 966.1 / MT * (y 2).ofLp k -/ ring
    simp only [Function.comp_apply, this, F, sy]
  --> ⊢ particles.energy (F ∘ ⇑ce) < l
  · have := (((((pr ((hi (fe.kin mm).1).add (hi (fe.v l))) hn).add ((pr (hi i1) ht).mul (1/(2*MT)))).mul (z^2)).add (N.mul l)).cg
      (g := fun y => kinetic particles.mass (F ∘ ce) y + particles.potential y * (F ∘ ce) y^2) (fun y => by
        --> y : Fin 4 → Space
        --> ⊢ z ^ 2 * ((kin mm f f (ce y).1 + (V (ce y).1 - l) * f (ce y).1 * f (ce y).1) * (g (ce y).2 * g (ce y).2) + 1 / (2 * MT) * (f (ce y).1 * f (ce y).1 * ∑ k, (fderiv ℝ g (ce y).2) (es k) * (fderiv ℝ g (ce y).2) (es k))) + l * (F ∘ ⇑ce) y ^ 2 = kinetic particles.mass (F ∘ ⇑ce) y + particles.potential y * (F ∘ ⇑ce) y ^ 2
        simp only [kine, d, pot]; simp [F, kin, dd, Fin.sum_univ_four, Fin.sum_univ_three]; ring) rfl).2
    --> this : ∫ (x : Fin 4 → Space), (fun y => kinetic particles.mass (F ∘ ⇑ce) y + particles.potential y * (F ∘ ⇑ce) y ^ 2) x = z ^ 2 * (c * (((∫ (x : X), kin mm f f x) + ∫ (x : X), (V x - l) * f x * f x) * n) + 1 / (2 * MT) * (c * ((∫ (x : X), f x * f x) * t))) + l * 1
    refine this.trans_lt (lt_of_eq_of_lt ?_ (add_lt_of_neg_left l (mul_neg_of_neg_of_pos neg (show 0 < z^2*c by positivity))))
    --> ⊢ z ^ 2 * (c * (((∫ (x : X), kin mm f f x) + ∫ (x : X), (V x - l) * f x * f x) * n) + 1 / (2 * MT) * (c * ((∫ (x : X), f x * f x) * t))) + l * 1 = (En mm l f * n + (∫ (x : X), f x * f x) / (2 * MT) * t) * (z ^ 2 * c) + l
    unfold En; /-> ⊢ … = (((∫ (x : X), kin mm f f x) + ∫ (x : X), (V x - l) * f x * f x) * n + …) * (z ^ 2 * c) + l -/ ring
lemma claims {l u} (h : ∀ f : SW, Ev f → VI f → 0 ≤ En mm l f) (f : SW) (v : VI f) (sy : ∀ x, f (sx x) = f x) (k : En mm u f < 0) : Claim l ∧ ¬ Claim u := by
  have lo : l ∈ lowerBounds (particles.energy '' {ψ | particles.IsState ψ}) := by
    rintro _ ⟨ψ, s, rfl⟩
    --> ψ : (Fin 4 → Space) → ℝ;  s : ψ ∈ {ψ | particles.IsState ψ}  ⊢ l ≤ particles.energy ψ
    exact lower (fun f => uneven mm0 fun f s k e => h (k.toSchwartzMap s) e (vi_cs s.continuous k)) s
  obtain ⟨c, a, b⟩ := outer (fe_sw f v)
  --> c : ℕ → ℝ → ℝ
  --> a : ∀ (n : ℕ), (Sm fun x => c n (Q 1 x) * f x) ∧ HasCompactSupport fun x => c n (Q 1 x) * f x
  --> b : Conv (fun n x => c n (Q 1 x) * f x) ⇑f
  obtain ⟨n, hn⟩ := ((b.1 mm u).eventually_lt_const k).exists
  --> n : ℕ;  hn : En mm u ((fun n x => c n (Q 1 x) * f x) n) < 0
  obtain ⟨ψ, s, e⟩ := upper (a n).1 (a n).2 (fun x => by simp [Q_one, sy]) hn
  --> ψ : (Fin 4 → Space) → ℝ;  s : particles.IsState ψ;  e : particles.energy ψ < u
  exact ⟨le_csInf ⟨_, ψ, s, rfl⟩ lo, not_le.2 ((csInf_le ⟨l, lo⟩ ⟨ψ, s, rfl⟩).trans_lt e)⟩
end S
end
noncomputable section
namespace S
open Real Set Filter Topology Matrix
lemma HI.pr {u v : X → ℝ} {a b} (h : HI volume u a) (k : HI volume v b) : HI (volume.prod volume) (fun z : X × X => u z.1 * v z.2) (a*b) :=
  ⟨h.1.mul_prod k.1, by rw [integral_prod_mul, h.2, k.2]⟩
lemma sqk {w F f : X → ℝ} (wi : Integrable w) (Fi : Integrable F) {t : ℝ → ℝ} (tc : Continuous t) (tb : ∀ x, |t x| ≤ 1)
    (e : ∀ x, f x = ∫ p, t (2 * ip x p) * F p) {k : X → X → ℝ} (hk : ∀ p q, ∫ x, t (2 * ip x p) * t (2 * ip x q) * w x = k p q) :
    HI (volume.prod volume) (fun z : X × X => k z.1 z.2 * (F z.1 * F z.2)) (∫ x, w x * f x * f x) := by
  have j : Integrable (Function.uncurry fun x (z : X × X) => t (2 * ip x z.1) * t (2 * ip x z.2) * (w x * (F z.1 * F z.2))) ((volume : Measure X).prod (volume.prod volume)) := by
    unfold Function.uncurry
    --> ⊢ Integrable (fun a => (fun x z => …) a.1 a.2) (volume.prod (volume.prod volume))
    exact (wi.mul_prod (Fi.mul_prod Fi)).bdd_mul (f := fun z : X × X × X => t (2 * ip z.1 z.2.1) * t (2 * ip z.1 z.2.2)) (c := 1) (Continuous.aestronglyMeasurable (by fun_prop))
      (.of_forall fun _ => by rw [norm_mul]; /-> x✝ : X × X × X  ⊢ ‖t (2 * ip x✝.1 x✝.2.1)‖ * ‖t (2 * ip x✝.1 x✝.2.2)‖ ≤ 1 -/ exact mul_le_one₀ (tb _) (norm_nonneg _) (tb _))
  refine HI.cg ⟨j.integral_prod_right, (integral_integral_swap j).symm⟩ (fun p => ?_) ?_
  --> p : X × X
  --> ⊢ ∫ (x : X), Function.uncurry (fun x z => t (2 * ip x z.1) * t (2 * ip x z.2) * (w x * (F z.1 * F z.2))) (x, p) = k p.1 p.2 * (F p.1 * F p.2)
  · simp only [Function.uncurry, ← mul_assoc, integral_mul_const, hk]
  --> ⊢ ∫ (x : X), ∫ (y : X × X), t (2 * ip x y.1) * t (2 * ip x y.2) * (w x * (F y.1 * F y.2)) ∂volume.prod volume = ∫ (x : X), w x * f x * f x
  · congr 1; ext x
    --> x : X  ⊢ … = w x * f x * f x
    rw [mul_assoc, e, ← integral_prod_mul, ← integral_const_mul]; congr 1; ext z; /-> z : X × X  ⊢ t (2 * ip x z.1) * t (2 * ip x z.2) * (w x * (F z.1 * F z.2)) = w x * (t (2 * ip x z.1) * F z.1 * (t (2 * ip x z.2) * F z.2)) -/ ring
lemma Ft_sw (w : SW) : ∃ F : SW, ⇑F = Ft w := by
  let u : SchwartzMap X ℂ := w.postcompCLM Complex.ofRealCLM
  have ua (x) : u x = w x := rfl
  refine ⟨SchwartzMap.compCLMOfContinuousLinearEquiv ℝ (LinearEquiv.smulOfNeZero ℝ X π⁻¹ (by positivity)).toContinuousLinearEquiv
    ((FourierTransform.fourier u : SchwartzMap X ℂ).postcompCLM Complex.reCLM), funext fun p => ?_⟩
  --> p : X
  --> ⊢ ((SchwartzMap.compCLMOfContinuousLinearEquiv ℝ (LinearEquiv.smulOfNeZero ℝ X π⁻¹ ⋯).toContinuousLinearEquiv) ((SchwartzMap.postcompCLM Complex.reCLM) (FourierTransform.fourier u))) p = Ft (⇑w) p
  change ((FourierTransform.fourier u : SchwartzMap X ℂ) (π⁻¹ • p)).re = _
  --> ⊢ ((FourierTransform.fourier u) (π⁻¹ • p)).re = Ft (⇑w) p
  have ii (c : ℝ) (p : X) : Integrable fun x => Complex.exp ((c * inner ℝ x p : ℝ) * Complex.I) • u x :=
    u.integrable.bdd_mul (c := 1) (Continuous.aestronglyMeasurable (by fun_prop)) (.of_forall fun _ => (Complex.norm_exp_ofReal_mul_I _).le)
  rw [SchwartzMap.fourier_coe, fourier_eq']
  --> ⊢ (∫ (v : X), Complex.exp (↑(-2 * π * inner ℝ v (π⁻¹ • p)) * Complex.I) • u v).re = Ft (⇑w) p
  refine (integral_re (ii _ _)).symm.trans ?_
  --> ⊢ ∫ (x : X), RCLike.re (Complex.exp (↑(-2 * π * inner ℝ x (π⁻¹ • p)) * Complex.I) • u x) = Ft (⇑w) p
  simp only [RCLike.re_to_complex, smul_eq_mul, ua, Complex.re_mul_ofReal, Complex.exp_ofReal_mul_I_re]
  --> ⊢ ∫ (x : X), cos (-2 * π * inner ℝ x (π⁻¹ • p)) * w x = Ft (⇑w) p
  simp [Ft, ip_eq, inner_smul_right, real_inner_comm p, mul_assoc]
lemma sw_ip (F : SW) (v : X) (c : ℝ) : ∃ G : SW, ∀ p, G p = c * ip p v * F p := by
  have : Function.HasTemperateGrowth fun p => c * ip p v := by simp only [ip_eq]; /-> ⊢ Function.HasTemperateGrowth fun p => c * inner ℝ p v -/ fun_prop
  exact ⟨SchwartzMap.smulLeftCLM ℝ (fun p => c * ip p v) F, fun p => by rw [SchwartzMap.smulLeftCLM_apply_apply this]; /-> p : X  ⊢ (c * ip p v) • F p = c * ip p v * F p -/ rfl⟩
lemma reps (f : SW) (e : Ev f) : ∃ F : SW, (∀ x, f x = ∫ p, cos (2 * ip x p) * F p) ∧
    ∀ v x, dd v f x = ∫ p, sin (2 * ip x p) * (-2 * ip p v * F p) := by
  obtain ⟨F, h⟩ : ∃ F : SW, ∀ x, f x = ∫ p, cos (2 * ip x p) * F p := by
    obtain ⟨F, h⟩ := Ft_sw f
    --> F : SW;  h : ⇑F = Ft ⇑f
    exact ⟨(π^9)⁻¹ • F, fun x => (((Ft_inv f e x).mul (π^9)⁻¹).cg (fun p => by simp [h]; ring) (by field_simp)).2.symm⟩
  refine ⟨F, h, fun v x => (ld f.differentiableAt v).unique ?_⟩
  --> v x : X  ⊢ HasDerivAt (fun t => f (x + t • v)) (∫ (p : X), sin (2 * ip x p) * (-2 * ip p v * F p)) 0
  obtain ⟨G, g⟩ := sw_ip F v (-2)
  --> G : SW;  g : ∀ (p : X), G p = -2 * ip p v * F p
  have i (t : ℝ) (p) : ip (x + t • v) p = ip x p + t * ip p v := by simp [ip_eq, inner_add_left, inner_smul_left, real_inner_comm v p]
  have Fc := F.continuous
  --> Fc : Continuous ⇑F
  have Gc := G.continuous
  --> Gc : Continuous ⇑G
  have := (hasDerivAt_integral_of_dominated_loc_of_deriv_le (μ := volume) (x₀ := (0:ℝ)) (F := fun (t:ℝ) p => cos (2 * ip (x + t • v) p) * F p)
    (F' := fun (t:ℝ) p => sin (2 * ip (x + t • v) p) * G p) univ_mem (.of_forall fun t => (Ft_hi F.integrable _).1.1) (Ft_hi F.integrable _).1
    (Continuous.aestronglyMeasurable (by fun_prop)) (.of_forall fun p t _ => by rw [norm_mul]; exact mul_le_of_le_one_left (norm_nonneg _) (abs_sin_le_one _)) G.integrable.norm
    (.of_forall fun p t _ => by
      --> p : X;  t : ℝ;  x✝ : t ∈ univ
      --> ⊢ HasDerivAt (fun x_1 => cos (2 * ip (x + x_1 • v) p) * F p) (sin (2 * ip (x + t • v) p) * G p) t
      simp only [i, g]
      --> ⊢ HasDerivAt (fun x_1 => cos (2 * (ip x p + x_1 * ip p v)) * F p) (sin (2 * (ip x p + t * ip p v)) * (-2 * ip p v * F p)) t
      exact (((((hasDerivAt_id' t).mul_const _).const_add _).const_mul 2).cos.mul_const _).congr_deriv (by ring))).2
  --> this : HasDerivAt (fun n => ∫ (a : X), cos (2 * ip (x + n • v) a) * F a) (∫ (a : X), sin (2 * ip (x + 0 • v) a) * G a) 0
  simpa only [← h, g, zero_smul, add_zero] using this
def sf (m : Fin 4 → ℝ) (p q : X) : ℝ := ∑ i, ∑ k, 8 * m i * (ip p (dv i k) * ip q (dv i k))
lemma powk {m : Fin 4 → ℝ} (m0 : ∀ i, 0 ≤ m i) {g : X → ℝ} (gi : Integrable g) (n : ℕ) (F : SW) :
    ∃ a ≥ 0, HI (volume.prod volume) (fun z : X × X => sf m z.1 z.2^n * (g z.1 * F z.1 * (g z.2 * F z.2))) a := by
  induction n generalizing F with
  --> ⊢ ∃ a ≥ 0, HI (volume.prod volume) (fun z => sf m z.1 z.2 ^ 0 * (g z.1 * F z.1 * (g z.2 * F z.2))) a
  | zero => exact ⟨_, mul_self_nonneg _, ((hi (imul gi F)).pr (hi (imul gi F))).cg (by simp) rfl⟩
  | succ n ih =>
    --> ih : ∀ (F : SW), ∃ a ≥ 0, HI (volume.prod volume) (fun z => sf m z.1 z.2 ^ n * (g z.1 * F z.1 * (g z.2 * F z.2))) a
    --> ⊢ ∃ a ≥ 0, HI (volume.prod volume) (fun z => sf m z.1 z.2 ^ (n + 1) * (g z.1 * F z.1 * (g z.2 * F z.2))) a
    choose G e using fun v => sw_ip F v 1
    --> G : X → SW;  e : ∀ (v p : X), (G v) p = 1 * ip p v * F p
    choose a a0 h using ih
    --> a : SW → ℝ;  a0 : ∀ (F : SW), a F ≥ 0
    --> h : ∀ (F : SW), HI (volume.prod volume) (fun z => sf m z.1 z.2 ^ n * (g z.1 * F z.1 * (g z.2 * F z.2))) (a F)
    refine ⟨_, ?_, (HI.su fun i => HI.su fun k => (h (G (dv i k))).mul (8 * m i)).cg (fun z => ?_) rfl⟩
    --> ⊢ ∑ i, ∑ i_1, 8 * m i * a (G (dv i i_1)) ≥ 0
    · exact Finset.sum_nonneg fun i _ => Finset.sum_nonneg fun k _ => mul_nonneg (by linarith [m0 i]) (a0 _)
    --> z : X × X
    --> ⊢ ∑ i, ∑ i_1, 8 * m i * (sf m z.1 z.2 ^ n * (g z.1 * (G (dv i i_1)) z.1 * (g z.2 * (G (dv i i_1)) z.2))) = …
    · rw [pow_succ]; generalize sf m z.1 z.2^n = y
      --> y : ℝ  ⊢ ∑ i, ∑ i_1, 8 * m i * (y * …) = y * sf m z.1 z.2 * (g z.1 * F z.1 * (g z.2 * F z.2))
      simp only [sf, e, Fin.sum_univ_four, Fin.sum_univ_three]; ring
lemma coshk {α : Type} [MeasurableSpace α] {μ : Measure α} {s w : α → ℝ} (h : ∀ n : ℕ, ∃ a ≥ 0, HI μ (fun z => s z^n * w z) a) {b}
    (k : HI μ (fun z => (s z * sinh (s z) - 2 * cosh (s z) + 2) * w z) b) : 0 ≤ b := by
  let c (n : ℕ) : ℝ := 2*n / (2*(n+1)).factorial
  have c0 (n) : 0 ≤ c n := by positivity
  have S (x : ℝ) : HasSum (fun n => c n * x^(2*(n+1))) (x * sinh x - 2 * cosh x + 2) := by
    have := ((hasSum_sinh x).mul_left x).sub (((hasSum_nat_add_iff' 1).2 (hasSum_cosh x)).mul_left 2)
    --> this : HasSum (fun b => x * (x ^ (2 * b + 1) / ↑(2 * b + 1).factorial) - 2 * (x ^ (2 * (b + 1)) / ↑(2 * (b + 1)).factorial)) (x * sinh x - 2 * (cosh x - ∑ i ∈ Finset.range 1, x ^ (2 * i) / ↑(2 * i).factorial))
    convert! this using 1
    --> ⊢ (fun n => c n * x ^ (2 * (n + 1))) = fun b => x * (x ^ (2 * b + 1) / ↑(2 * b + 1).factorial) - 2 * (x ^ (2 * (b + 1)) / ↑(2 * (b + 1)).factorial)
    · ext n; simp only [c]; rw [show 2*(n+1) = 2*n+1+1 by ring, Nat.factorial_succ (2*n+1)]; push_cast; field_simp; /-> n : ℕ  ⊢ 2 * ↑n * x ^ (2 * n + 1 + 1) = (2 * ↑n + 1 + 1) * x * x ^ (2 * n + 1) - 2 * x ^ (2 * n + 1 + 1) -/ ring
    --> ⊢ x * sinh x - 2 * cosh x + 2 = x * sinh x - 2 * (cosh x - ∑ i ∈ Finset.range 1, x ^ (2 * i) / ↑(2 * i).factorial)
    · simp; /-> ⊢ x * sinh x - 2 * cosh x + 2 = x * sinh x - 2 * (cosh x - 1) -/ ring
  have P (n) (x : ℝ) : 0 ≤ c n * x^(2*(n+1)) := by rw [pow_mul]; /-> ⊢ 0 ≤ c n * (x ^ 2) ^ (n + 1) -/ positivity
  choose a a0 h using h
  --> a : ℕ → ℝ;  a0 : ∀ (n : ℕ), a n ≥ 0;  h : ∀ (n : ℕ), HI μ (fun z => s z ^ n * w z) (a n)
  have H (n) := ((h (2*(n+1))).mul (c n)).cg (fun z => (mul_assoc _ _ _).symm) rfl
  --> H : ∀ (n : ℕ), HI μ (fun z => c n * s z ^ (2 * (n + 1)) * w z) (c n * a (2 * (n + 1)))
  rw [← k.2]
  --> ⊢ 0 ≤ ∫ (x : α), (fun z => (s z * sinh (s z) - 2 * cosh (s z) + 2) * w z) x ∂μ
  refine (hasSum_integral_of_dominated_convergence (fun n z => c n * s z^(2*(n+1)) * ‖w z‖) (fun n => (H n).1.1)
    (fun n => .of_forall fun z => by rw [norm_mul, Real.norm_of_nonneg (P _ _)]) (.of_forall fun z => ((S _).mul_right _).summable)
    (k.1.norm.congr (.of_forall fun z => ?_)) (.of_forall fun z => (S _).mul_right _)).nonneg fun n => ?_
  --> z : α
  --> ⊢ (fun a => ‖(s a * sinh (s a) - 2 * cosh (s a) + 2) * w a‖) z = (fun a => ∑' (n : ℕ), c n * s a ^ (2 * (n + 1)) * ‖w a‖) z
  · beta_reduce; /-> ⊢ ‖(s z * sinh (s z) - 2 * cosh (s z) + 2) * w z‖ = ∑' (n : ℕ), c n * s z ^ (2 * (n + 1)) * ‖w z‖ -/ rw [((S _).mul_right _).tsum_eq, norm_mul, Real.norm_of_nonneg ((S _).nonneg fun n => P _ _)]
  --> n : ℕ  ⊢ 0 ≤ ∫ (a : α), c n * s a ^ (2 * (n + 1)) * w a ∂μ
  · rw [(H n).2]; /-> ⊢ 0 ≤ c n * a (2 * (n + 1)) -/ exact mul_nonneg (c0 n) (a0 _)
lemma poinc {m : Fin 4 → ℝ} (m0 : ∀ i, 0 ≤ m i) {A : M3} (h : A.PosDef) (hA : A⁻¹ = GM m) (f : SW) (e : Ev f) :
    ∃ a, HI volume (fun x => ga A x * (kin m f f x - f x^2)) a ∧ 0 ≤ a + (∫ x, ga A x * f x)^2 / J A := by
  obtain ⟨F, r1, r2⟩ := reps f e
  --> F : SW;  r1 : ∀ (x : X), f x = ∫ (p : X), cos (2 * ip x p) * F p
  --> r2 : ∀ (v x : X), dd v (⇑f) x = ∫ (p : X), sin (2 * ip x p) * (-2 * ip p v * F p)
  have gi := (ga_hi h).1
  --> gi : Integrable (ga A) volume
  have C (p) := (Ft_hi gi p).cg (fun _ => rfl) (Ft_ga h p)
  --> C : ∀ (p : X), HI volume (fun x => cos (2 * ip p x) * ga A x) (J A * ga A⁻¹ p)
  have ia (p q x) : ip (p+q) x = ip p x + ip q x := by simp [ip_eq, inner_add_left]
  have is (p q x) : ip (p-q) x = ip p x - ip q x := by simp [ip_eq, inner_sub_left]
  have g1 (p q) : ga A⁻¹ (p+q) = ga A⁻¹ p * ga A⁻¹ q * exp (-sf m p q) := by
    simp only [ga, ← exp_add, hA, Q_GM, ia, sf, Fin.sum_univ_four, Fin.sum_univ_three]; congr 1; ring
  have g2 (p q) : ga A⁻¹ (p-q) = ga A⁻¹ p * ga A⁻¹ q * exp (sf m p q) := by
    simp only [ga, ← exp_add, hA, Q_GM, is, sf, Fin.sum_univ_four, Fin.sum_univ_three]; congr 1; ring
  have k1 := sqk gi F.integrable continuous_cos abs_cos_le_one r1 (k := fun p q => J A * ga A⁻¹ p * ga A⁻¹ q * cosh (sf m p q)) fun p q =>
    ((((C (p-q)).add (C (p+q))).mul (1/2)).cg (fun x => by simp only [ia, is, mul_add, mul_sub, cos_add, cos_sub, ip_comm x]; ring) (by rw [g1, g2, cosh_eq]; ring)).2
  --> k1 : HI (volume.prod volume) (fun z => J A * ga A⁻¹ z.1 * ga A⁻¹ z.2 * cosh (sf m z.1 z.2) * (F z.1 * F z.2)) (∫ (x : X), ga A x * f x * f x)
  have k2 (v) := sqk gi (F := fun p => -2 * ip p v * F p) (by obtain ⟨G, g⟩ := sw_ip F v (-2); simp only [← g]; exact G.integrable) continuous_sin abs_sin_le_one (r2 v) (k := fun p q => J A * ga A⁻¹ p * ga A⁻¹ q * sinh (sf m p q)) fun p q =>
    ((((C (p-q)).add ((C (p+q)).mul (-1))).mul (1/2)).cg (fun x => by simp only [ia, is, mul_add, mul_sub, cos_add, cos_sub, ip_comm x]; ring) (by rw [g1, g2, sinh_eq]; ring)).2
  --> k2 : ∀ (v : X), HI (volume.prod volume) (fun z => J A * ga A⁻¹ z.1 * ga A⁻¹ z.2 * sinh (sf m z.1 z.2) * (-2 * ip z.1 v * F z.1 * (-2 * ip z.2 v * F z.2))) (∫ (x : X), ga A x * dd v (⇑f) x * dd v (⇑f) x)
  have bi := (ga_hi h.inv).1
  --> bi : Integrable (ga A⁻¹) volume
  have k3 : HI volume (fun p => J A * ga A⁻¹ p * F p) (∫ x, ga A x * f x) := by
    have j : Integrable (Function.uncurry fun x p => cos (2 * ip p x) * (ga A x * F p)) ((volume : Measure X).prod volume) := by
      unfold Function.uncurry
      --> ⊢ Integrable (fun a => (fun x p => cos (2 * ip p x) * (ga A x * F p)) a.1 a.2) (volume.prod volume)
      exact (gi.mul_prod F.integrable).bdd_mul (f := fun z : X × X => cos (2 * ip z.2 z.1)) (c := 1) (Continuous.aestronglyMeasurable (by fun_prop)) (.of_forall fun _ => abs_cos_le_one _)
    refine HI.cg ⟨j.integral_prod_right, (integral_integral_swap j).symm⟩ (fun p => ?_) ?_
    --> p : X
    --> ⊢ ∫ (x : X), Function.uncurry (fun x p => cos (2 * ip p x) * (ga A x * F p)) (x, p) = J A * ga A⁻¹ p * F p
    · simp only [Function.uncurry, ← mul_assoc, integral_mul_const, (C p).2]
    --> ⊢ ∫ (x : X) (y : X), cos (2 * ip y x) * (ga A x * F y) = ∫ (x : X), ga A x * f x
    · congr 1; ext x; rw [r1, ← integral_const_mul]; congr 1; ext p; rw [ip_comm]; /-> x p : X  ⊢ cos (2 * ip x p) * (ga A x * F p) = ga A x * (cos (2 * ip x p) * F p) -/ ring
  have j := J_pos h
  --> j : 0 < J A
  refine ⟨_, ((HI.su fun i => HI.su fun k => (hi (imul (imul gi (sd (dv i k) f)) (sd (dv i k) f))).mul (m i)).add ((hi (imul (imul gi f) f)).mul (-1))).cg
    (fun x => by simp only [kin, sd_ap, Fin.sum_univ_four, Fin.sum_univ_three]; ring) rfl, ?_⟩
  --> ⊢ 0 ≤ ((∑ i, ∑ i_1, m i * ∫ (x : X), ga A x * (sd (dv i i_1) f) x * (sd (dv i i_1) f) x) + -1 * ∫ (x : X), ga A x * f x * f x) + (∫ (x : X), ga A x * f x) ^ 2 / J A
  have := coshk (fun n => powk m0 bi n F) (((((HI.su fun i => HI.su fun k => (k2 (dv i k)).mul (m i)).add (k1.mul (-1))).add ((k3.pr k3).mul (J A)⁻¹)).mul (2 / J A)).cg (fun z => by
    --> z : X × X
    --> ⊢ 2 / J A * (∑ i, ∑ i_1, m i * (J A * ga A⁻¹ z.1 * ga A⁻¹ z.2 * sinh (sf m z.1 z.2) * (-2 * ip z.1 (dv i i_1) * F z.1 * (-2 * ip z.2 (dv i i_1) * F z.2))) + -1 * (J A * ga A⁻¹ z.1 * ga A⁻¹ z.2 * cosh (sf m z.1 z.2) * (F z.1 * F z.2)) + (J A)⁻¹ * (J A * ga A⁻¹ z.1 * F z.1 * (J A * ga A⁻¹ z.2 * F z.2))) = (sf m z.1 z.2 * sinh (sf m z.1 z.2) - 2 * cosh (sf m z.1 z.2) + 2) * (ga A⁻¹ z.1 * F z.1 * (ga A⁻¹ z.2 * F z.2))
    generalize sinh (sf m z.1 z.2) = a
    --> a : ℝ
    --> ⊢ 2 / J A * (∑ i, ∑ i_1, m i * (J A * ga A⁻¹ z.1 * ga A⁻¹ z.2 * a * …) + … + …) = (sf m z.1 z.2 * a - 2 * cosh (sf m z.1 z.2) + 2) * …
    generalize cosh (sf m z.1 z.2) = b
    --> b : ℝ
    --> ⊢ 2 / J A * (… + -1 * (J A * ga A⁻¹ z.1 * ga A⁻¹ z.2 * b * (F z.1 * F z.2)) + …) = (sf m z.1 z.2 * a - 2 * b + 2) * …
    simp only [sf, Fin.sum_univ_four, Fin.sum_univ_three]; field_simp; ring) rfl)
  --> this : 0 ≤ 2 / J A * (((∑ i, ∑ i_1, m i * ∫ (x : X), ga A x * dd (dv i i_1) (⇑f) x * dd (dv i i_1) (⇑f) x) + -1 * ∫ (x : X), ga A x * f x * f x) + (J A)⁻¹ * ((∫ (x : X), ga A x * f x) * ∫ (x : X), ga A x * f x))
  refine (nonneg_of_mul_nonneg_right this (by positivity)).trans_eq ?_
  --> ⊢ ((∑ i, ∑ i_1, m i * ∫ (x : X), ga A x * dd (dv i i_1) (⇑f) x * dd (dv i i_1) (⇑f) x) + -1 * ∫ (x : X), ga A x * f x * f x) + (J A)⁻¹ * ((∫ (x : X), ga A x * f x) * ∫ (x : X), ga A x * f x) = …
  simp only [sd_ap]; /-> ⊢ … = ((∑ i, ∑ i_1, m i * ∫ (x : X), ga A x * dd (dv i i_1) (⇑f) x * dd (dv i i_1) (⇑f) x) + -1 * ∫ (x : X), ga A x * f x * f x) + (∫ (x : X), ga A x * f x) ^ 2 / J A -/ ring
end S
end
noncomputable section
namespace S
open Real Set Filter Topology Matrix
def UU (x : X) := ∀ a, 0 < Q (oo (W a)) x
abbrev SA (f : X → ℝ) (x : X) := ContDiffAt ℝ (⊤:ℕ∞) f x
lemma SA.df {f x} (h : SA f x) : DifferentiableAt ℝ f x := ContDiffAt.differentiableAt h (by simp)
lemma ddu {f x v a} (h : DifferentiableAt ℝ f x) (k : HasDerivAt (fun t : ℝ => f (x + t • v)) a 0) : dd v f x = a := (ld h v).unique k
lemma div0 {f} (s : Sm f) (k : HasCompactSupport f) (v) : HI volume (dd v f) 0 := by
  refine ⟨(sd v (k.toSchwartzMap s)).integrable, ?_⟩
  --> ⊢ ∫ (x : X), dd v f x = 0
  have := ibp (k.toSchwartzMap s) (g := fun _ => 1) (g' := fun _ => 0) (fun t => hasDerivAt_const _ _) continuous_const (by simp) (by simp) 0 v
  --> this : ∫ (x : X), 1 * (sd v (k.toSchwartzMap s)) x = -(2 * ip 0 v) * ∫ (x : X), 0 * (k.toSchwartzMap s) x
  simp only [one_mul, zero_mul, integral_zero, mul_zero] at this
  --> this : ∫ (x : X), (sd v (k.toSchwartzMap s)) x = 0
  exact this
lemma barta {m κ : Fin 4 → ℝ} (m0 : ∀ i, 0 ≤ m i) {A : M3} (h : A.PosDef) (hA : A⁻¹ = GM m) {o ρ : ℝ} (o0 : 0 ≤ o)
    {q : X → ℝ} (qc : Continuous q) (qe : Ev q) (q1 : ∀ x, 1 ≤ q x) (qs : ∀ x, UU x → SA q x) (a0 : ∀ i x, 0 ≤ κ i * q x^2 - o * m i)
    (Y Z : Fin 4 → Fin 3 → X → ℝ) (ys : ∀ i k x, UU x → SA (Y i k) x)
    (ye : ∀ i k x, UU x → Y i k x = (κ i * q x^2 - o * m i) * Z i k x - κ i * q x * dd (dv i k) q x + o * m i * (dd (dv i k) (Q A) x / 2))
    (pos : ∀ x, UU x → 0 ≤ (∑ i, ∑ k, (dd (dv i k) (Y i k) x + κ i * dd (dv i k) q x^2 - o * m i * (dd (dv i k) (Q A) x / 2)^2 - (κ i * q x^2 - o * m i) * Z i k x^2)) + (V x - ρ) * q x^2 + o) :
    ∃ L : SW →ₗ[ℝ] ℝ, ∀ w : SW, Ev w → VI w → L w = 0 → 0 ≤ En κ ρ w := by
  have q0 (x) : 0 < q x := by linarith [q1 x]
  let g : BC := BoundedContinuousFunction.ofNormedAddCommGroup (fun x => (exp (Q A x / 2) * q x)⁻¹)
    (Continuous.inv₀ (by fun_prop) fun x => (mul_pos (exp_pos _) (q0 x)).ne') 1 fun x => by
      --> x : X  ⊢ ‖(rexp (Q A x / 2) * q x)⁻¹‖ ≤ 1
      have := Q_nn h.posSemidef x
      --> this : 0 ≤ Q A x
      rw [norm_inv]
      --> ⊢ ‖rexp (Q A x / 2) * q x‖⁻¹ ≤ 1
      exact inv_le_one_of_one_le₀ ((one_le_mul_of_one_le_of_one_le (one_le_exp (by positivity)) (q1 x)).trans (le_abs_self _))
  have ge (x) : g x = (exp (Q A x / 2) * q x)⁻¹ := rfl
  clear_value g
  refine ⟨⟨⟨fun w => ∫ x, w x * g x, fun a b => ?_⟩, fun a b => ?_⟩, fun w e v z => ?_⟩
  --> a b : SW  ⊢ ∫ (x : X), (a + b) x * g x = (∫ (x : X), a x * g x) + ∫ (x : X), b x * g x
  · simp [add_mul, integral_add (bmul a.integrable g) (bmul b.integrable g)]
  --> a : ℝ;  b : SW
  --> ⊢ { toFun := fun w => ∫ (x : X), w x * g x, map_add' := ⋯ }.toFun (a • b) = (RingHom.id ℝ) a • { toFun := fun w => ∫ (x : X), w x * g x, map_add' := ⋯ }.toFun b
  · simp [mul_assoc, integral_const_mul]
  --> w : SW;  e : Ev ⇑w;  v : VI ⇑w
  --> z : { toFun := fun w => ∫ (x : X), w x * g x, map_add' := ⋯, map_smul' := ⋯ } w = 0
  suffices Gap κ ρ (o / J A) g w by
    --> this : Gap κ ρ (o / J A) g ⇑w
    have z : ∫ x, w x * g x = 0 := z
    simpa [Gap, z] using this
  refine gap_ext (fun f s k e z => ?_) (fe_sw w v) e
  --> f : X → ℝ;  s : Sm f;  k : HasCompactSupport f;  e : Ev f
  --> z : ∀ (a : Fin 6) (x : X), Q (oo (W a)) x = 0 → ∀ᶠ (y : X) in 𝓝 x, f y = 0  ⊢ Gap κ ρ (o / J A) g f
  have sm {G : X → ℝ} (h : ∀ x, UU x → SA G x) : Sm fun x => f x * G x := contDiff_iff_contDiffAt.2 fun x => by
    --> G : X → ℝ;  h : ∀ (x : X), UU x → SA G x;  x : X  ⊢ ContDiffAt ℝ (↑⊤) (fun x => f x * G x) x
    by_cases u : UU x
    --> u : UU x
    · exact s.contDiffAt.mul (h x u)
    --> u : ¬UU x
    · obtain ⟨a, ha⟩ := not_forall.1 u
      --> a : Fin 6;  ha : ¬0 < Q (oo (W a)) x
      exact (contDiffAt_const (c := (0:ℝ))).congr_of_eventuallyEq ((z a x (le_antisymm (not_lt.1 ha) (Q_nn (oo_psd _) _))).mono fun y hy => by simp [hy])
  let u := fun x => f x * (q x)⁻¹
  have us : Sm u := sm fun x h => ContDiffAt.inv (qs x h) (q0 x).ne'
  have uk : HasCompactSupport u := k.mul_right
  have fu : f = fun x => u x * q x := funext fun x => by simp [u, (q0 x).ne']
  have hs : Sm fun x => u x * exp (Q A x / 2) := ContDiff.mul us (by fun_prop)
  have hk : HasCompactSupport fun x => u x * exp (Q A x / 2) := uk.mul_right
  obtain ⟨H, he⟩ : ∃ H : SW, ⇑H = fun x => u x * exp (Q A x / 2) := ⟨hk.toSchwartzMap hs, rfl⟩
  obtain ⟨a, ha, p⟩ := poinc m0 h hA H (fun x => by simp [he, u, e x, qe x])
  --> a : ℝ;  ha : HI volume (fun x => ga A x * (kin m (⇑H) (⇑H) x - H x ^ 2)) a
  --> p : 0 ≤ a + (∫ (x : X), ga A x * H x) ^ 2 / J A
  have gA (x) : ga A x = (exp (Q A x / 2)^2)⁻¹ := by rw [sq, ← exp_add, add_halves, ga, exp_neg]
  have e1 (x) : ga A x * H x = f x * g x := by simp only [he, gA, ge, u]; /-> ⊢ (rexp (Q A x / 2) ^ 2)⁻¹ * (f x * (q x)⁻¹ * rexp (Q A x / 2)) = f x * (rexp (Q A x / 2) * q x)⁻¹ -/ field_simp
  simp only [e1] at p
  --> p : 0 ≤ a + (∫ (x : X), f x * g x) ^ 2 / J A
  have d (i j) : HI volume (dd (dv i j) fun x => u x * (u x * Y i j x)) 0 := div0 (by
    --> i : Fin 4;  j : Fin 3  ⊢ Sm (u * fun x => u x * Y i j x)
    have := sm fun x h => (ContDiffAt.inv (qs x h) (q0 x).ne').mul (us.contDiffAt.mul (ys i j x h))
    --> this : Sm fun x => f x * (q⁻¹ x * (u x * Y i j x))
    show Sm fun x => u x * (u x * Y i j x)
    simpa [u, mul_assoc] using this) uk.mul_right _
  have F := fe_cs s k
  --> F : FE f
  have T := (((hi (F.kin κ).1).add (hi (F.v ρ))).add (HI.su fun i => HI.su (d i))).add (ha.mul (-o))
  --> T : HI volume (fun x => kin κ f f x + (V x - ρ) * f x * f x + ∑ i, ∑ i_1, dd (dv i i_1) (fun x => u x * (u x * Y i i_1 x)) x + -o * (ga A x * (kin m (⇑H) (⇑H) x - H x ^ 2))) (((∫ (x : X), kin κ f f x) + ∫ (x : X), (V x - ρ) * f x * f x) + ∑ i, ∑ i, 0 + -o * a)
  suffices 0 ≤ En κ ρ f + (∑ i : Fin 4, ∑ j : Fin 3, 0) + -o * a by
    --> this : 0 ≤ En κ ρ f + ∑ i, ∑ j, 0 + -o * a
    simp only [Finset.sum_const_zero] at this
    --> this : 0 ≤ En κ ρ f + 0 + -o * a
    unfold Gap; /-> ⊢ 0 ≤ En κ ρ f + o / J A * (∫ (x : X), f x * g x) ^ 2 -/ linear_combination this + mul_nonneg o0 p
  rw [En, ← T.2]
  --> ⊢ 0 ≤ ∫ (x : X), (fun x => kin κ f f x + (V x - ρ) * f x * f x + ∑ i, ∑ i_1, dd (dv i i_1) (fun x => u x * (u x * Y i i_1 x)) x + -o * (ga A x * (kin m (⇑H) (⇑H) x - H x ^ 2))) x
  refine integral_nonneg_of_ae ((ae_all_iff.2 fun a => rr_ae (W0 a)).mono fun x (hx : UU x) => ?_)
  --> x : X;  hx : UU x
  --> ⊢ 0 x ≤ (fun x => kin κ f f x + (V x - ρ) * f x * f x + ∑ i, ∑ i_1, dd (dv i i_1) (fun x => u x * (u x * Y i i_1 x)) x + -o * (ga A x * (kin m (⇑H) (⇑H) x - H x ^ 2))) x
  have e2 : ga A x * H x^2 = u x^2 := by simp only [he, gA]; /-> ⊢ (rexp (Q A x / 2) ^ 2)⁻¹ * (u x * rexp (Q A x / 2)) ^ 2 = u x ^ 2 -/ field_simp
  have e3 : ga A x * kin m H H x = ∑ i, ∑ j, m i * (dd (dv i j) u x + u x * (dd (dv i j) (Q A) x / 2))^2 := by
    simp only [kin, Finset.mul_sum]
    --> ⊢ ∑ x_1, ∑ i, ga A x * (m x_1 * (dd (dv x_1 i) (⇑H) x * dd (dv x_1 i) (⇑H) x)) = …
    refine Finset.sum_congr rfl fun i _ => Finset.sum_congr rfl fun j _ => ?_
    --> i : Fin 4;  x✝¹ : i ∈ Finset.univ;  j : Fin 3;  x✝ : j ∈ Finset.univ
    --> ⊢ ga A x * (m i * (dd (dv i j) (⇑H) x * dd (dv i j) (⇑H) x)) = …
    rw [he, ddu (hs.df x) ((ld (us.df x) (dv i j)).mul ((ld (Sm.df (Q_cd A) x) (dv i j)).div_const 2).exp), gA]
    --> ⊢ (rexp (Q A x / 2) ^ 2)⁻¹ * (m i * ((dd (dv i j) u x * rexp (Q A (x + 0 • dv i j) / 2) + u (x + 0 • dv i j) * (rexp (Q A (x + 0 • dv i j) / 2) * (dd (dv i j) (Q A) x / 2))) * (dd (dv i j) u x * rexp (Q A (x + 0 • dv i j) / 2) + u (x + 0 • dv i j) * (rexp (Q A (x + 0 • dv i j) / 2) * (dd (dv i j) (Q A) x / 2))))) = …
    simp only [zero_smul, add_zero]; /-> ⊢ (rexp (Q A x / 2) ^ 2)⁻¹ * (m i * ((dd (dv i j) u x * rexp (Q A x / 2) + u x * (rexp (Q A x / 2) * (dd (dv i j) (Q A) x / 2))) * (dd (dv i j) u x * rexp (Q A x / 2) + u x * (rexp (Q A x / 2) * (dd (dv i j) (Q A) x / 2))))) = … -/ field_simp
  have key (i j) : u x^2 * (dd (dv i j) (Y i j) x + κ i * dd (dv i j) q x^2 - o * m i * (dd (dv i j) (Q A) x / 2)^2 - (κ i * q x^2 - o * m i) * Z i j x^2) +
      o * (m i * (dd (dv i j) u x + u x * (dd (dv i j) (Q A) x / 2))^2) ≤ κ i * (dd (dv i j) f x * dd (dv i j) f x) + dd (dv i j) (fun x => u x * (u x * Y i j x)) x := by
    rw [congrArg (dd (dv i j)) fu, dd_mul (us.df x) (qs x hx).df, dd_mul (us.df x) ((us.df x).fun_mul (ys i j x hx).df), dd_mul (us.df x) (ys i j x hx).df, ye i j x hx]
    --> ⊢ … ≤ κ i * ((dd (dv i j) u x * q x + u x * dd (dv i j) q x) * (dd (dv i j) u x * q x + u x * dd (dv i j) q x)) + (dd (dv i j) u x * (u x * ((κ i * q x ^ 2 - o * m i) * Z i j x - κ i * q x * dd (dv i j) q x + o * m i * (dd (dv i j) (Q A) x / 2))) + u x * (dd (dv i j) u x * ((κ i * q x ^ 2 - o * m i) * Z i j x - κ i * q x * dd (dv i j) q x + o * m i * (dd (dv i j) (Q A) x / 2)) + u x * dd (dv i j) (Y i j) x))
    linear_combination mul_nonneg (a0 i x) (sq_nonneg (dd (dv i j) u x + Z i j x * u x))
  have := Finset.sum_le_sum (s := .univ) fun i _ => Finset.sum_le_sum (s := .univ) fun j _ => key i j
  --> this : ∑ i, ∑ i_1, (u x ^ 2 * (dd (dv i i_1) (Y i i_1) x + κ i * dd (dv i i_1) q x ^ 2 - o * m i * (dd (dv i i_1) (Q A) x / 2) ^ 2 - (κ i * q x ^ 2 - o * m i) * Z i i_1 x ^ 2) + o * (m i * (dd (dv i i_1) u x + u x * (dd (dv i i_1) (Q A) x / 2)) ^ 2)) ≤ ∑ i, ∑ i_1, (κ i * (dd (dv i i_1) f x * dd (dv i i_1) f x) + dd (dv i i_1) (fun x => u x * (u x * Y i i_1 x)) x)
  simp only [Finset.sum_add_distrib, ← Finset.mul_sum (a := o), ← Finset.mul_sum (a := u x^2)] at this
  --> this : u x ^ 2 * ∑ i, ∑ i_1, … + o * ∑ i, ∑ i_1, m i * … ≤ ∑ x_1, ∑ x_2, κ x_1 * (dd (dv x_1 x_2) f x * dd (dv x_1 x_2) f x) + ∑ x_1, ∑ x_2, dd (dv x_1 x_2) (fun x => u x * (u x * Y x_1 x_2 x)) x
  rw [← e3, ← kin] at this
  --> this : … + o * (ga A x * kin m (⇑H) (⇑H) x) ≤ kin κ f f x + …
  simp only [Pi.zero_apply, congrFun fu x]
  --> ⊢ 0 ≤ kin κ f f x + (V x - ρ) * (u x * q x) * (u x * q x) + … + …
  linear_combination this + mul_nonneg (sq_nonneg (u x)) (pos x hx) - o * e2
def ee (σ : ℝ) (a : Fin 6) (k : Fin 3) (x : X) : ℝ := σ * ∑ j, W a j * x (j,k)
def rs (σ : ℝ) (a : Fin 6) (x : X) : ℝ := σ * rr (W a) x
def si (i : Fin 4) (a : Fin 6) : ℝ := ∑ j, W a j * DV i j
def nn (σ : ℝ) (i : Fin 4) (k : Fin 3) (a : Fin 6) (x : X) : ℝ := si i a * ee σ a k x / rs σ a x
def Dx (σ : ℝ) (x : X) (F : X → ℝ) (F' : Fin 6 → ℝ) := SA F x ∧ ∀ i k, HasDerivAt (fun t : ℝ => F (x + t • dv i k)) (σ * ∑ a, F' a * nn σ i k a x) 0
lemma rs_sq (σ a x) : rs σ a x^2 = ∑ k, ee σ a k x^2 := by
  simp only [rs, ee, mul_pow, rr, sq_sqrt (Q_nn (oo_psd _) _)]; /-> ⊢ σ ^ 2 * Q (oo (W a)) x = ∑ x_1, σ ^ 2 * (∑ x_2, W a x_2 * x.ofLp (x_2, x_1)) ^ 2 -/ rw [Q_oo, Finset.mul_sum]
section
variable {σ : ℝ} {x : X} {F G : X → ℝ} {F' G' : Fin 6 → ℝ}
lemma rs_pos (s : 0 < σ) (u : UU x) (a) : 0 < rs σ a x := mul_pos s (sqrt_pos.2 (u a))
lemma Dx.c (c : ℝ) : Dx σ x (fun _ => c) fun _ => 0 := ⟨contDiffAt_const, fun i k => by simpa using hasDerivAt_const (0:ℝ) c⟩
lemma Dx.cg (h : Dx σ x F F') (e : ∀ x, F x = G x) (k : ∀ a, F' a = G' a) : Dx σ x G G' := funext e ▸ funext k ▸ h
lemma Dx.add (h : Dx σ x F F') (g : Dx σ x G G') : Dx σ x (fun x => F x + G x) fun a => F' a + G' a :=
  ⟨ContDiffAt.add h.1 g.1, fun i k => ((h.2 i k).add (g.2 i k)).congr_deriv (by simp only [Fin.sum_univ_six]; ring)⟩
lemma Dx.mul (h : Dx σ x F F') (g : Dx σ x G G') : Dx σ x (fun x => F x * G x) fun a => F' a * G x + F x * G' a :=
  ⟨ContDiffAt.mul h.1 g.1, fun i k => ((h.2 i k).mul (g.2 i k)).congr_deriv (by simp only [Fin.sum_univ_six, zero_smul, add_zero]; ring)⟩
lemma Dx.div (h : Dx σ x F F') (g : Dx σ x G G') (z : G x ≠ 0) : Dx σ x (fun x => F x / G x) fun a => (F' a * G x - F x * G' a) / G x^2 :=
  ⟨ContDiffAt.div h.1 g.1 z, fun i k => ((h.2 i k).div (g.2 i k) (by simpa using z)).congr_deriv (by simp only [Fin.sum_univ_six, zero_smul, add_zero]; ring)⟩
lemma Dx.sum {ι} (s : Finset ι) {F : ι → X → ℝ} {F' : ι → Fin 6 → ℝ} (h : ∀ j, Dx σ x (F j) (F' j)) : Dx σ x (fun x => ∑ j ∈ s, F j x) fun a => ∑ j ∈ s, F' j a := by
  classical
  induction s using Finset.induction with
  --> ⊢ Dx σ x (fun x => ∑ j ∈ ∅, F j x) fun a => ∑ j ∈ ∅, F' j a
  | empty => exact Dx.c 0
  --> j : ι;  n : j ∉ s;  ih : Dx σ x (fun x => ∑ j ∈ s, F j x) fun a => ∑ j ∈ s, F' j a
  --> ⊢ Dx σ x (fun x => ∑ j ∈ insert j s, F j x) fun a => ∑ j ∈ insert j s, F' j a
  | insert j s n ih => simp only [Finset.sum_insert n]; /-> ⊢ Dx σ x (fun x => F j x + ∑ j ∈ s, F j x) fun a => F' j a + ∑ j ∈ s, F' j a -/ exact (h j).add ih
lemma Dx.d (h : Dx σ x F F') (i k) : dd (dv i k) F x = σ * ∑ a, F' a * nn σ i k a x := ddu h.1.df (h.2 i k)
lemma Dx.r (s : 0 < σ) (u : UU x) (a) : Dx σ x (rs σ a) fun b => if a = b then 1 else 0 := by
  refine ⟨contDiffAt_const.mul ((Q_cd _).contDiffAt.sqrt (u a).ne'), fun i k => ?_⟩
  --> i : Fin 4;  k : Fin 3
  --> ⊢ HasDerivAt (fun t => rs σ a (x + t • dv i k)) (σ * ∑ a_1, (fun b => if a = b then 1 else 0) a_1 * nn σ i k a_1 x) 0
  refine (((ld (Sm.df (Q_cd (oo (W a))) x) (dv i k)).sqrt (by simpa using (u a).ne')).const_mul σ).congr_deriv ?_
  --> ⊢ σ * (dd (dv i k) (Q (oo (W a))) x / (2 * √(Q (oo (W a)) (x + 0 • dv i k)))) = σ * …
  have : dd (dv i k) (Q (oo (W a))) x = 2 * ((∑ j, W a j * x (j,k)) * si i a) := by rw [dd_Q]; /-> ⊢ 2 * ∑ k_1, (∑ i, W a i * x.ofLp (i, k_1)) * ∑ i_1, W a i_1 * (dv i k).ofLp (i_1, k_1) = … -/ simp [dv, si]
  simp only [this, zero_smul, add_zero, ite_mul, one_mul, zero_mul, Finset.sum_ite_eq, Finset.mem_univ, if_true, nn, ee, rs, rr]
  --> ⊢ σ * (2 * ((∑ x_1, W a x_1 * x.ofLp (x_1, k)) * si i a) / (2 * √(Q (oo (W a)) x))) = σ * (si i a * (σ * ∑ x_1, W a x_1 * x.ofLp (x_1, k)) / (σ * √(Q (oo (W a)) x)))
  field_simp
lemma nn_s (s : 0 < σ) (u : UU x) (i k a) : SA (nn σ i k a) x := ContDiffAt.div (by unfold ee; fun_prop) (Dx.r s u a).1 (rs_pos s u a).ne'
lemma nn_d (s : 0 < σ) (u : UU x) (i k a) : HasDerivAt (fun t : ℝ => nn σ i k a (x + t • dv i k)) (σ * ((si i a^2 - nn σ i k a x^2) / rs σ a x)) 0 := by
  have e (t : ℝ) : ee σ a k (x + t • dv i k) = ee σ a k x + t * (σ * si i a) := by simp [ee, dv, si, Fin.sum_univ_three]; /-> ⊢ σ * (W a 0 * (x.ofLp (0, k) + t * DV i 0) + W a 1 * (x.ofLp (1, k) + t * DV i 1) + W a 2 * (x.ofLp (2, k) + t * DV i 2)) = σ * (W a 0 * x.ofLp (0, k) + W a 1 * x.ofLp (1, k) + W a 2 * x.ofLp (2, k)) + t * (σ * (W a 0 * DV i 0 + W a 1 * DV i 1 + W a 2 * DV i 2)) -/ ring
  have p := (rs_pos s u a).ne'
  --> p : rs σ a x ≠ 0
  have : HasDerivAt (fun t : ℝ => ee σ a k (x + t • dv i k)) (σ * si i a) 0 := by simp only [e]; /-> ⊢ HasDerivAt (fun t => ee σ a k x + t * (σ * si i a)) (σ * si i a) 0 -/ exact (hasDerivAt_mul_const _).const_add _
  refine ((this.const_mul (si i a)).div ((Dx.r s u a).2 i k) (by simpa using p)).congr_deriv ?_
  --> ⊢ (si i a * (σ * si i a) * rs σ a (x + 0 • dv i k) - si i a * ee σ a k (x + 0 • dv i k) * (σ * ∑ a_1, (fun b => if a = b then 1 else 0) a_1 * nn σ i k a_1 x)) / rs σ a (x + 0 • dv i k) ^ 2 = σ * …
  simp only [zero_smul, add_zero, ite_mul, one_mul, zero_mul, Finset.sum_ite_eq, Finset.mem_univ, if_true, nn]
  --> ⊢ (si i a * (σ * si i a) * rs σ a x - si i a * ee σ a k x * (σ * (si i a * ee σ a k x / rs σ a x))) / rs σ a x ^ 2 = σ * ((si i a ^ 2 - (si i a * ee σ a k x / rs σ a x) ^ 2) / rs σ a x)
  field_simp
end
def ka (i : Fin 4) : ℝ := 821.69 * mm i
def sa : Fin 4 → ℝ := ![1.504, 0.27, 0.27, 0.029]
def hh (a : Fin 6) : ℝ := 0.0365 / (1/1.504 + 2/0.27 + 1/0.029) / ![1.504*0.029, 0.27*0.029, 0.27*0.029, 1.504*0.27, 1.504*0.27, 0.27*0.27] a
def kab (m : Fin 4 → ℝ) (a b : Fin 6) : ℝ := ∑ i, m i * (si i a * si i b)
def Gam (σ : ℝ) (a b : Fin 6) (x : X) : ℝ := ∑ k, ee σ a k x * ee σ b k x
lemma harm {σ : ℝ} (s : 0 < σ) : ∃ A : M3, A.PosDef ∧ A⁻¹ = GM (fun i => sa i / (0.292 * σ^2)) ∧ ∀ x, Q A x = ∑ a, 2 * hh a * (rs σ a x * rs σ a x) := by
  have e : (∑ a, (2 * hh a * σ^2) • oo (W a)) * GM (fun i => sa i / (0.292 * σ^2)) = 1 := by
    ext i j
    --> i j : Fin 3
    --> ⊢ ((∑ a, (2 * hh a * σ ^ 2) • oo (W a)) * GM fun i => sa i / (0.292 * σ ^ 2)) i j = 1 i j
    simp only [Matrix.mul_apply, GM, Matrix.sum_apply, Matrix.smul_apply, oo, vecMulVec_apply, smul_eq_mul]
    --> ⊢ ∑ x, (∑ c, 2 * hh c * σ ^ 2 * (W c i * W c x)) * ∑ c, 4 * (sa c / (0.292 * σ ^ 2)) * (DV c x * DV c j) = 1 i j
    fin_cases i <;> fin_cases j <;> simp [Fin.sum_univ_three, Fin.sum_univ_four, Fin.sum_univ_six, W, DV, hh, sa] <;> field_simp <;> norm_num
  refine ⟨_, ?_, inv_eq_right_inv e, fun x => ?_⟩
  --> ⊢ PosDef (∑ a, (2 * hh a * σ ^ 2) • oo (W a))
  · refine (Matrix.PosSemidef.posDef_iff_isUnit (posSemidef_sum _ fun a _ => (oo_psd _).smul ?_)).2 (IsUnit.of_mul_eq_one _ e)
    --> a : Fin 6;  x✝ : a ∈ Finset.univ  ⊢ 0 ≤ 2 * hh a * σ ^ 2
    have : 0 ≤ hh a := by fin_cases a <;> norm_num [hh]
    positivity
  --> x : X  ⊢ Q (∑ a, (2 * hh a * σ ^ 2) • oo (W a)) x = ∑ a, 2 * hh a * (rs σ a x * rs σ a x)
  · simp only [← sq, rs, mul_pow, rr, sq_sqrt (Q_nn (oo_psd _) _), Fin.sum_univ_six, Q_add, Q_smul]; ring
lemma nsum (m : Fin 4 → ℝ) (σ x) (T : Fin 6 → Fin 6 → ℝ) : ∑ i, ∑ k, m i * ∑ a, ∑ b, T a b * (nn σ i k a x * nn σ i k b x) = ∑ a, ∑ b, kab m a b * T a b * (Gam σ a b x / (rs σ a x * rs σ b x)) := by
  simp only [Fin.sum_univ_three, Fin.sum_univ_four, Finset.mul_sum, ← Finset.sum_add_distrib, kab, Gam]
  refine Finset.sum_congr rfl fun a _ => Finset.sum_congr rfl fun b _ => ?_
  --> a : Fin 6;  x✝¹ : a ∈ Finset.univ;  b : Fin 6;  x✝ : b ∈ Finset.univ  ⊢ (long)
  unfold nn; ring
lemma nsum1 (m : Fin 4 → ℝ) {σ x} (s : 0 < σ) (u : UU x) (T : Fin 6 → ℝ) : ∑ i, ∑ k, m i * ∑ a, T a * ((si i a^2 - nn σ i k a x^2) / rs σ a x) = ∑ a, 2 * kab m a a * T a / rs σ a x := by
  simp only [Fin.sum_univ_three, Fin.sum_univ_four, Finset.mul_sum, ← Finset.sum_add_distrib, kab]
  refine Finset.sum_congr rfl fun a _ => ?_
  --> a : Fin 6;  x✝ : a ∈ Finset.univ  ⊢ (long)
  have : (∑ k, ee σ a k x^2) / rs σ a x^2 = 1 := by rw [← rs_sq, div_self (pow_pos (rs_pos s u a) 2).ne']
  rw [Fin.sum_univ_three] at this
  --> this : (ee σ a 0 x ^ 2 + ee σ a 1 x ^ 2 + ee σ a 2 x ^ 2) / rs σ a x ^ 2 = 1  ⊢ (long)
  unfold nn; linear_combination -(m 0 * si 0 a^2 + m 1 * si 1 a^2 + m 2 * si 2 a^2 + m 3 * si 3 a^2) * T a / rs σ a x * this
set_option maxHeartbeats 1000000 in
lemma gapC {σ ρ : ℝ} (s : 0 < σ) {q : X → ℝ} {q1 c : Fin 6 → X → ℝ} {q2 : Fin 6 → Fin 6 → ℝ} {c1 : X → Fin 6 → Fin 6 → ℝ} (qc : Continuous q) (qe : Ev q) (qq : ∀ x, 1 ≤ q x)
    (dq : ∀ x, UU x → Dx σ x q (q1 · x)) (d1 : ∀ x, UU x → ∀ a, Dx σ x (q1 a) (q2 a)) (dc : ∀ x, UU x → ∀ a, Dx σ x (c a) (c1 x a))
    (pos : ∀ x, UU x → 0 ≤ (∑ a, ∑ b, (kab ka a b * (q x^2 * (c1 x a b - c a x * c b x) + 2 * q x * q1 b x * c a x - q x * q2 a b) +
       kab sa a b * (c a x * c b x - c1 x a b + 2 * hh a * (if a = b then 1 else 0) - 4 * hh a * hh b * rs σ a x * rs σ b x)) * (Gam σ a b x / (rs σ a x * rs σ b x))) +
      (∑ a, (2 * kab ka a a * (q x^2 * c a x - q x * q1 a x) + 2 * kab sa a a * (2 * hh a * rs σ a x - c a x) + q x^2 * ch a) / rs σ a x) + (0.292 - ρ * q x^2)) :
    ∃ L : SW →ₗ[ℝ] ℝ, ∀ w : SW, Ev w → VI w → L w = 0 → 0 ≤ En (fun i => ka i / σ) (σ * ρ) w := by
  obtain ⟨A, h, hA, QA⟩ := harm s
  --> A : M3;  h : PosDef A;  hA : A⁻¹ = GM fun i => sa i / (0.292 * σ ^ 2)
  --> QA : ∀ (x : X), Q A x = ∑ a, 2 * hh a * (rs σ a x * rs σ a x)
  have s0 (i) : 0 ≤ sa i ∧ sa i ≤ ka i := by fin_cases i <;> norm_num [sa, ka, mm, ms]
  have dA (x) (u : UU x) : Dx σ x (Q A) fun a => 4 * hh a * rs σ a x :=
    (Dx.sum .univ fun a => (Dx.c (2 * hh a)).mul ((Dx.r s u a).mul (Dx.r s u a))).cg (fun x => (QA x).symm) fun a => by
      --> x : X;  u : UU x;  a : Fin 6
      --> ⊢ ∑ j, (0 * (rs σ j x * rs σ j x) + 2 * hh j * ((if j = a then 1 else 0) * rs σ j x + rs σ j x * if j = a then 1 else 0)) = 4 * hh a * rs σ a x
      simp [mul_add, Finset.sum_add_distrib]; /-> ⊢ 2 * hh a * rs σ a x + 2 * hh a * rs σ a x = 4 * hh a * rs σ a x -/ ring
  have dy (x) (u : UU x) (i a) := (((((Dx.c (ka i)).mul ((dq x u).mul (dq x u))).add (Dx.c (-sa i))).mul (dc x u a)).add (((Dx.c (-ka i)).mul (dq x u)).mul (d1 x u a))).add ((Dx.c (sa i * 2 * hh a)).mul (Dx.r s u a))
  --> dy : ∀ (x : X), UU x → ∀ (i : Fin 4) (a : Fin 6), Dx σ x (fun x => (ka i * (q x * q x) + -sa i) * c a x + -ka i * q x * q1 a x + sa i * 2 * hh a * rs σ a x) fun a_1 => (0 * (q x * q x) + ka i * (q1 a_1 x * q x + q x * q1 a_1 x) + 0) * c a x + (ka i * (q x * q x) + -sa i) * c1 x a a_1 + ((0 * q x + -ka i * q1 a_1 x) * q1 a x + -ka i * q x * q2 a a_1) + (0 * rs σ a x + sa i * 2 * hh a * if a = a_1 then 1 else 0)
  have ys (i k x) (u : UU x) := ContDiffAt.sum (s := .univ) fun a _ => ContDiffAt.mul (dy x u i a).1 (nn_s s u i k a)
  --> ys : ∀ (i : Fin 4) (k : Fin 3) (x : X), UU x → ContDiffAt ℝ (↑⊤) (fun x => ∑ i_1, ((ka i * (q x * q x) + -sa i) * c i_1 x + -ka i * q x * q1 i_1 x + sa i * 2 * hh i_1 * rs σ i_1 x) * nn σ i k i_1 x) x
  have om (i) : 0.292 * σ * (sa i / (0.292 * σ^2)) = sa i / σ := by field_simp
  refine barta (o := 0.292 * σ) (fun i => by have := (s0 i).1; positivity) h hA (by positivity) qc qe qq (fun x u => (dq x u).1) (fun i x => ?_) _
    (fun i k x => σ * ∑ a, c a x * nn σ i k a x) ys (fun i k x u => ?_) (fun x u => ?_)
  --> i : Fin 4;  x : X  ⊢ 0 ≤ ka i / σ * q x ^ 2 - 0.292 * σ * (sa i / (0.292 * σ ^ 2))
  · rw [om, div_mul_eq_mul_div, ← sub_div]
    --> ⊢ 0 ≤ (ka i * q x ^ 2 - sa i) / σ
    exact div_nonneg (by nlinarith [s0 i, one_le_pow₀ (n := 2) (qq x)]) s.le
  --> i : Fin 4;  k : Fin 3;  x : X;  u : UU x
  --> ⊢ ∑ i_1, ((ka i * (q x * q x) + -sa i) * c i_1 x + -ka i * q x * q1 i_1 x + sa i * 2 * hh i_1 * rs σ i_1 x) * nn σ i k i_1 x = (ka i / σ * q x ^ 2 - 0.292 * σ * (sa i / (0.292 * σ ^ 2))) * (σ * ∑ a, c a x * nn σ i k a x) - ka i / σ * q x * dd (dv i k) q x + 0.292 * σ * (sa i / (0.292 * σ ^ 2)) * (dd (dv i k) (Q A) x / 2)
  · rw [om, (dq x u).d, (dA x u).d]; simp only [Fin.sum_univ_six]; field_simp; ring
  --> x : X;  u : UU x
  --> ⊢ 0 ≤ ∑ i, ∑ k, (dd (dv i k) (fun x => ∑ i_1, ((ka i * (q x * q x) + -sa i) * c i_1 x + -ka i * q x * q1 i_1 x + sa i * 2 * hh i_1 * rs σ i_1 x) * nn σ i k i_1 x) x + ka i / σ * dd (dv i k) q x ^ 2 - 0.292 * σ * (sa i / (0.292 * σ ^ 2)) * (dd (dv i k) (Q A) x / 2) ^ 2 - (ka i / σ * q x ^ 2 - 0.292 * σ * (sa i / (0.292 * σ ^ 2))) * (σ * ∑ a, c a x * nn σ i k a x) ^ 2) + (V x - σ * ρ) * q x ^ 2 + 0.292 * σ
  have p := pos x u
  simp only [add_mul _ _ (Gam _ _ _ _ / _), add_div _ _ (rs _ _ _), Finset.sum_add_distrib] at p
  rw [← nsum, ← nsum, ← nsum1 _ s u, ← nsum1 _ s u] at p
  have v : V x * q x^2 = σ * ∑ a, q x^2 * ch a / rs σ a x := by
    rw [V, Finset.sum_mul, Finset.mul_sum]; refine Finset.sum_congr rfl fun a _ => ?_
    --> a : Fin 6;  x✝ : a ∈ Finset.univ  ⊢ ch a / rr (W a) x * q x ^ 2 = σ * (q x ^ 2 * ch a / rs σ a x)
    unfold rs; /-> ⊢ ch a / rr (W a) x * q x ^ 2 = σ * (q x ^ 2 * ch a / (σ * rr (W a) x)) -/ field_simp
  have fin {a b c d e t : ℝ} (p : 0 ≤ a + b + (c + d + e) + (0.292 - ρ * q x^2)) (v : V x * q x^2 = σ * e) (h : t = σ * (a + b + (c + d))) : 0 ≤ t + (V x - σ * ρ) * q x^2 + 0.292 * σ := by
    linear_combination mul_nonneg s.le p - h - v
  refine fin p v ?_
  simp only [← Finset.sum_add_distrib]
  rw [Finset.mul_sum]; refine Finset.sum_congr rfl fun i _ => ?_
  --> i : Fin 4;  x✝ : i ∈ Finset.univ  ⊢ (long)
  rw [Finset.mul_sum]; refine Finset.sum_congr rfl fun k _ => ?_
  --> k : Fin 3;  x✝ : k ∈ Finset.univ  ⊢ (long)
  rw [om, (dq x u).d, (dA x u).d, ddu (SA.df (ys i k x u)) (HasDerivAt.fun_sum (u := .univ) fun a _ => ((dy x u i a).2 i k).fun_mul (nn_d s u i k a))]
  simp only [zero_smul, add_zero]
  obtain ⟨δ, hδ⟩ : ∃ δ : Fin 6 → Fin 6 → ℝ, ∀ a b, (if a = b then 1 else 0) = δ a b := ⟨_, fun _ _ => rfl⟩
  obtain ⟨z, hz⟩ : ∃ z : Fin 6 → ℝ, ∀ a, (si i a^2 - nn σ i k a x^2) / rs σ a x = z a := ⟨_, fun _ => rfl⟩
  have f2 (t a b c : ℝ) : t + ka i / σ * (σ * a)^2 - sa i / σ * (σ * b / 2)^2 - (ka i / σ * q x^2 - sa i / σ) * (σ * c)^2 = t + σ * (ka i * a^2 - sa i * (b/2)^2 - (ka i * q x^2 - sa i) * c^2) := by field_simp; /-> ⊢ (t + ka i * σ * a ^ 2) * 2 ^ 2 - σ * sa i * b ^ 2 - σ * 2 ^ 2 * (ka i * q x ^ 2 - sa i) * c ^ 2 = t * 2 ^ 2 + σ * (ka i * a ^ 2 * 2 ^ 2 - sa i * b ^ 2 - 2 ^ 2 * (ka i * q x ^ 2 - sa i) * c ^ 2) -/ ring
  rw [f2]
  simp only [hδ, hz]
  simp only [Fin.sum_univ_six]; ring
end S
end
noncomputable section
namespace S
open Real Set Filter Topology Matrix
abbrev MI := Fin 7 →₀ ℕ
abbrev L7 := Fin 7 → ℝ
def en (k : Fin 7) : MI := Finsupp.single k 1
def stp (l : L7) (f : MI → ℝ) (m : MI) : ℝ := ∑ k, l k * f (m + en k)
def BB (l : L7) : ℕ → (MI → ℝ) → ℝ
  | 0, f => f 0
  | d+1, f => BB l d (stp l f)
lemma BB_mono {l : L7} (h : ∀ k, 0 ≤ l k) {d} {f g : MI → ℝ} (e : ∀ m : MI, m.degree = d → f m ≤ g m) : BB l d f ≤ BB l d g := by
  induction d generalizing f g with
  --> e : ∀ (m : MI), Finsupp.degree m = 0 → f m ≤ g m  ⊢ BB l 0 f ≤ BB l 0 g
  | zero => exact e 0 (by simp)
  --> ih : ∀ {f g : MI → ℝ}, (∀ (m : MI), Finsupp.degree m = d → f m ≤ g m) → BB l d f ≤ BB l d g
  --> e : ∀ (m : MI), Finsupp.degree m = d + 1 → f m ≤ g m  ⊢ BB l (d + 1) f ≤ BB l (d + 1) g
  | succ d ih => exact ih fun m hm => Finset.sum_le_sum fun k _ => mul_le_mul_of_nonneg_left (e _ (by simp [en, hm])) (h k)
lemma BB0 (l d) : BB l d (fun _ => 0) = 0 := by
  induction d with
  --> ⊢ (BB l 0 fun x => 0) = 0
  | zero => rfl
  --> ih : (BB l d fun x => 0) = 0  ⊢ (BB l (d + 1) fun x => 0) = 0
  | succ d ih => rw [BB]; unfold stp; /-> ⊢ (BB l d fun m => ∑ k, l k * (fun x => 0) (m + en k)) = 0 -/ simpa using ih
def fa (m : MI) : ℝ := ∏ k, ((m k).factorial : ℝ)
lemma BB_ev (l : L7) {d} {p : MvPolynomial (Fin 7) ℝ} (h : p.IsHomogeneous d) : BB l d (fun m => fa m * p.coeff m) = d.factorial * p.eval l := by
  induction d generalizing p with
  | zero =>
    --> h : p.IsHomogeneous 0
    --> ⊢ (BB l 0 fun m => fa m * MvPolynomial.coeff m p) = ↑(Nat.factorial 0) * (MvPolynomial.eval l) p
    have := MvPolynomial.totalDegree_eq_zero_iff_eq_C.1 (Nat.le_zero.1 h.totalDegree_le)
    --> this : p = MvPolynomial.C (MvPolynomial.coeff 0 p)
    rw [this]; /-> ⊢ (BB l 0 fun m => fa m * MvPolynomial.coeff m (MvPolynomial.C (MvPolynomial.coeff 0 p))) = ↑(Nat.factorial 0) * (MvPolynomial.eval l) (MvPolynomial.C (MvPolynomial.coeff 0 p)) -/ simp [BB, fa]
  | succ d ih =>
    --> ih : ∀ {p : MvPolynomial (Fin 7) ℝ}, p.IsHomogeneous d → (BB l d fun m => fa m * MvPolynomial.coeff m p) = ↑d.factorial * (MvPolynomial.eval l) p
    --> h : p.IsHomogeneous (d + 1)
    --> ⊢ (BB l (d + 1) fun m => fa m * MvPolynomial.coeff m p) = ↑(d + 1).factorial * (MvPolynomial.eval l) p
    have := ih (p := ∑ k, MvPolynomial.C (l k) * MvPolynomial.pderiv k p) (MvPolynomial.IsHomogeneous.sum _ _ _ fun k _ => (h.pderiv (i := k)).C_mul _)
    --> this : (BB l d fun m => fa m * MvPolynomial.coeff m (∑ k, MvPolynomial.C (l k) * (MvPolynomial.pderiv k) p)) = ↑d.factorial * (MvPolynomial.eval l) (∑ k, MvPolynomial.C (l k) * (MvPolynomial.pderiv k) p)
    have e := congrArg (MvPolynomial.eval l) h.sum_X_mul_pderiv
    --> e : (MvPolynomial.eval l) (∑ i, MvPolynomial.X i * (MvPolynomial.pderiv i) p) = (MvPolynomial.eval l) ((d + 1) • p)
    simp only [map_sum, map_mul, MvPolynomial.eval_X, MvPolynomial.eval_C, map_nsmul] at e this
    --> e : ∑ x, l x * (MvPolynomial.eval l) ((MvPolynomial.pderiv x) p) = (d + 1) • (MvPolynomial.eval l) p
    --> this : … = ↑d.factorial * ∑ x, l x * (MvPolynomial.eval l) ((MvPolynomial.pderiv x) p)
    rw [e] at this
    --> this : … = ↑d.factorial * (d + 1) • (MvPolynomial.eval l) p
    refine Eq.trans (congrArg (BB l d) (funext fun m => ?_)) (this.trans (by simp [Nat.factorial_succ]; /-> ⊢ ↑d.factorial * ((↑d + 1) * (MvPolynomial.eval l) p) = (↑d + 1) * ↑d.factorial * (MvPolynomial.eval l) p -/ ring))
    --> m : MI
    --> ⊢ stp l (fun m => fa m * MvPolynomial.coeff m p) m = fa m * MvPolynomial.coeff m (∑ k, MvPolynomial.C (l k) * (MvPolynomial.pderiv k) p)
    simp only [stp, MvPolynomial.coeff_sum, Finset.mul_sum, MvPolynomial.coeff_C_mul, MvPolynomial.coeff_pderiv]
    --> ⊢ ∑ x, l x * (fa (m + en x) * MvPolynomial.coeff (m + en x) p) = ∑ i, fa m * (l i * (MvPolynomial.coeff (m + fun₀ | i => 1) p * (↑(m i) + 1)))
    refine Finset.sum_congr rfl fun k _ => ?_
    --> k : Fin 7;  x✝ : k ∈ Finset.univ
    --> ⊢ l k * (fa (m + en k) * MvPolynomial.coeff (m + en k) p) = fa m * (l k * (MvPolynomial.coeff (m + fun₀ | k => 1) p * (↑(m k) + 1)))
    have : fa (m + en k) = fa m * (m k + 1) := by
      fin_cases k <;> simp [fa, en, Fin.prod_univ_seven, Nat.factorial_succ] <;> ring
    rw [this, en]; /-> ⊢ l k * (fa m * (↑(m k) + 1) * …) = fa m * (l k * (MvPolynomial.coeff (m + fun₀ | k => 1) p * (↑(m k) + 1))) -/ ring
def dc (a c : Fin 7) (f : MI → ℝ) : ℕ → MI → ℝ
  | 0, m => f m
  | r+1, m => (dc a c f r (m + en a) + dc a c f r (m + en c)) / 2
def sh (a c : Fin 7) (f : MI → ℝ) (m : MI) : ℝ := dc a c f (m a) (m.erase a)
lemma dc_stp (a c l f r m) : dc a c (stp l f) r m = stp l (dc a c f r) m := by
  induction r generalizing m with
  --> ⊢ dc a c (stp l f) 0 m = stp l (dc a c f 0) m
  | zero => rfl
  | succ r ih =>
    --> ih : ∀ (m : MI), dc a c (stp l f) r m = stp l (dc a c f r) m
    --> ⊢ dc a c (stp l f) (r + 1) m = stp l (dc a c f (r + 1)) m
    rw [dc, ih, ih]; simp only [stp, dc, ← Finset.sum_add_distrib, Finset.sum_div]
    --> ⊢ ∑ i, (l i * dc a c f r (m + en a + en i) + l i * dc a c f r (m + en c + en i)) / 2 = ∑ k, l k * ((dc a c f r (m + en k + en a) + dc a c f r (m + en k + en c)) / 2)
    refine Finset.sum_congr rfl fun k _ => ?_
    --> k : Fin 7;  x✝ : k ∈ Finset.univ
    --> ⊢ (l k * dc a c f r (m + en a + en k) + l k * dc a c f r (m + en c + en k)) / 2 = …
    rw [add_right_comm m (en a), add_right_comm m (en c)]; /-> ⊢ (l k * dc a c f r (m + en k + en a) + l k * dc a c f r (m + en k + en c)) / 2 = … -/ ring
lemma dc_eq (a c f r m) : dc a c f r m = (∑ j ∈ Finset.range (r+1), (r.choose j : ℝ) * f (m + Finsupp.single c j + Finsupp.single a (r-j))) / 2^r := by
  induction r generalizing m with
  --> ⊢ dc a c f 0 m = (∑ j ∈ Finset.range (0 + 1), ↑(Nat.choose 0 j) * f ((m + fun₀ | c => j) + fun₀ | a => 0 - j)) / 2 ^ 0
  | zero => simp [dc]
  | succ r ih =>
    --> ih : ∀ (m : MI), dc a c f r m = (∑ j ∈ Finset.range (r + 1), ↑(r.choose j) * f ((m + fun₀ | c => j) + fun₀ | a => r - j)) / 2 ^ r
    --> ⊢ dc a c f (r + 1) m = (∑ j ∈ Finset.range (r + 1 + 1), ↑((r + 1).choose j) * f ((m + fun₀ | c => j) + fun₀ | a => r + 1 - j)) / 2 ^ (r + 1)
    rw [dc, ih, ih, Finset.sum_choose_succ_mul (fun i j => f (m + Finsupp.single c i + Finsupp.single a j)), ← add_div, div_div, ← pow_succ]
    --> ⊢ (∑ j ∈ Finset.range (r + 1), ↑(r.choose j) * f ((m + en a + fun₀ | c => j) + fun₀ | a => r - j) + ∑ j ∈ Finset.range (r + 1), ↑(r.choose j) * f ((m + en c + fun₀ | c => j) + fun₀ | a => r - j)) / 2 ^ (r + 1) = (∑ i ∈ Finset.range (r + 1), ↑(r.choose i) * f ((m + fun₀ | c => i) + fun₀ | a => r + 1 - i) + ∑ i ∈ Finset.range (r + 1), ↑(r.choose i) * f ((m + fun₀ | c => i + 1) + fun₀ | a => r - i)) / 2 ^ (r + 1)
    congr 2 <;> refine Finset.sum_congr rfl fun j hj => ?_
    --> j : ℕ;  hj : j ∈ Finset.range (r + 1)
    --> ⊢ … = ↑(r.choose j) * f ((m + fun₀ | c => j) + fun₀ | a => r + 1 - j)
    · rw [show r + 1 - j = r - j + 1 by simp at hj; omega]; congr 2; simp only [en, Finsupp.single_add]; /-> ⊢ (((m + fun₀ | a => 1) + fun₀ | c => j) + fun₀ | a => r - j) = (m + fun₀ | c => j) + ((fun₀ | a => r - j) + fun₀ | a => 1) -/ abel
    --> j : ℕ;  hj : j ∈ Finset.range (r + 1)
    --> ⊢ … = ↑(r.choose j) * f ((m + fun₀ | c => j + 1) + fun₀ | a => r - j)
    · congr 2; simp only [en, Finsupp.single_add]; /-> ⊢ (((m + fun₀ | c => 1) + fun₀ | c => j) + fun₀ | a => r - j) = m + ((fun₀ | c => j) + fun₀ | c => 1) + fun₀ | a => r - j -/ abel
def nl (a c : Fin 7) (l : L7) : L7 := fun k => if k = a then 2 * l a else if k = c then l c - l a else l k
lemma BB_sh {a c} (n : a ≠ c) (l d f) : BB (nl a c l) d (sh a c f) = BB l d f := by
  induction d generalizing f with
  --> ⊢ BB (nl a c l) 0 (sh a c f) = BB l 0 f
  | zero => simp [BB, sh, dc]
  | succ d ih =>
    --> ih : ∀ (f : MI → ℝ), BB (nl a c l) d (sh a c f) = BB l d f
    --> ⊢ BB (nl a c l) (d + 1) (sh a c f) = BB l (d + 1) f
    rw [BB, BB, ← ih]; congr 1; funext m
    --> m : MI  ⊢ stp (nl a c l) (sh a c f) m = sh a c (stp l f) m
    rw [sh, dc_stp, stp, stp]
    --> ⊢ ∑ k, nl a c l k * sh a c f (m + en k) = ∑ k, l k * dc a c f (m a) (Finsupp.erase a m + en k)
    have this (k) : nl a c l k * sh a c f (m + en k) = l k * dc a c f (m a) (m.erase a + en k) + (if k = a then l a * dc a c f (m a) (m.erase a + en c) else 0) - (if k = c then l a * dc a c f (m a) (m.erase a + en c) else 0) := by
      by_cases h : k = a
      --> h : k = a
      · subst h; simp [nl, sh, en, n, dc, Finsupp.erase_add]; /-> n : k ≠ c;  ih : ∀ (f : MI → ℝ), BB (nl k c l) d (sh k c f) = BB l d f  ⊢ 2 * l k * ((dc k c f (m k) (Finsupp.erase k m + fun₀ | k => 1) + dc k c f (m k) (Finsupp.erase k m + fun₀ | c => 1)) / 2) = l k * dc k c f (m k) (Finsupp.erase k m + fun₀ | k => 1) + l k * dc k c f (m k) (Finsupp.erase k m + fun₀ | c => 1) -/ ring
      --> h : ¬k = a
      · have : sh a c f (m + en k) = dc a c f (m a) (m.erase a + en k) := by
          simp [sh, en, Finsupp.erase_add, Finsupp.erase_single_ne (Ne.symm h), h]
        simp only [this, nl, h, if_false]; split_ifs with g
        --> g : k = c  ⊢ (l c - l a) * … = l k * dc a c f (m a) (Finsupp.erase a m + en k) + 0 - …
        · subst g; /-> n : a ≠ k;  ih : ∀ (f : MI → ℝ), BB (nl a k l) d (sh a k f) = BB l d f;  this : sh a k f (m + en k) = dc a k f (m a) (Finsupp.erase a m + en k)  ⊢ (l k - l a) * dc a k f (m a) (Finsupp.erase a m + en k) = l k * dc a k f (m a) (Finsupp.erase a m + en k) + 0 - l a * dc a k f (m a) (Finsupp.erase a m + en k) -/ ring
        --> g : ¬k = c
        --> ⊢ l k * dc a c f (m a) (Finsupp.erase a m + en k) = l k * dc a c f (m a) (Finsupp.erase a m + en k) + 0 - 0
        · ring
    simp [this, Finset.sum_add_distrib]
structure IX where
  M : ℕ → ℕ
  ex : ℕ → ℕ → ℕ → ℕ
  rk : ℕ → ℕ → ℕ → ℕ → ℕ → ℕ → ℕ
  h1 : ∀ d < 21, ∀ i < M d, ∑ k ∈ Finset.range 7, ex d i k = d ∧ rk (ex d i 0) (ex d i 1) (ex d i 2) (ex d i 3) (ex d i 4) (ex d i 5) = i
  h2 : ∀ d < 21, ∀ m : MI, m.degree = d → rk (m 0) (m 1) (m 2) (m 3) (m 4) (m 5) < M d ∧ ∀ k : Fin 7, ex d (rk (m 0) (m 1) (m 2) (m 3) (m 4) (m 5)) k = m k
def IX.R (I : IX) (m : MI) : ℕ := I.rk (m 0) (m 1) (m 2) (m 3) (m 4) (m 5)
def IX.E (I : IX) (d i : ℕ) : MI := Finsupp.equivFunOnFinite.symm fun k => I.ex d i k
lemma IX.dE (I : IX) {d i} (h : d < 21) (k : i < I.M d) : (I.E d i).degree = d := by
  rw [Finsupp.degree_eq_sum]; /-> ⊢ ∑ i_1, (I.E d i) i_1 = d -/ exact (Finset.sum_range _).symm.trans (I.h1 d h i k).1
lemma IX.RE (I : IX) {d i} (h : d < 21) (k : i < I.M d) : I.R (I.E d i) = i := (I.h1 d h i k).2
lemma IX.lt (I : IX) {d} {m : MI} (h : d < 21) (k : m.degree = d) : I.R m < I.M d := (I.h2 d h m k).1
lemma IX.eR (I : IX) {d} {m : MI} (h : d < 21) (k : m.degree = d) (j : Fin 7) : I.ex d (I.R m) j = m j := (I.h2 d h m k).2 j
lemma IX.ER (I : IX) {d} {m : MI} (h : d < 21) (k : m.degree = d) : I.E d (I.R m) = m := Finsupp.ext (I.eR h k)
def Rep (I : IX) (l : L7) (d : ℕ) (f : ℕ → ℝ) (v : ℝ) := ∃ p : MvPolynomial (Fin 7) ℝ, p.IsHomogeneous d ∧ p.eval l = v ∧ ∀ m : MI, m.degree = d → p.coeff m = f (I.R m)
section
variable {I : IX} {l : L7} {d e : ℕ} {f g : ℕ → ℝ} {v w : ℝ}
lemma Rep.add : Rep I l d f v → Rep I l d g w → Rep I l d (fun i => f i + g i) (v + w)
  | ⟨p, a, b, c⟩, ⟨q, a', b', c'⟩ => ⟨p + q, a.add a', by simp [b, b'], fun m h => by simp [c m h, c' m h]⟩
lemma Rep.sub : Rep I l d f v → Rep I l d g w → Rep I l d (fun i => f i - g i) (v - w)
  | ⟨p, a, b, c⟩, ⟨q, a', b', c'⟩ => ⟨p - q, a.sub a', by simp [b, b'], fun m h => by simp [c m h, c' m h]⟩
lemma Rep.smul (s : ℝ) : Rep I l d f v → Rep I l d (fun i => s * f i) (s * v)
  | ⟨p, a, b, c⟩ => ⟨MvPolynomial.C s * p, a.C_mul s, by simp [b], fun m h => by simp [c m h]⟩
lemma Rep.sum (n : ℕ) {f : ℕ → ℕ → ℝ} {v : ℕ → ℝ} (h : ∀ j, Rep I l d (f j) (v j)) : Rep I l d (fun i => ∑ j ∈ Finset.range n, f j i) (∑ j ∈ Finset.range n, v j) := by
  induction n with
  --> ⊢ Rep I l d (fun i => ∑ j ∈ Finset.range 0, f j i) (∑ j ∈ Finset.range 0, v j)
  | zero => exact ⟨0, MvPolynomial.isHomogeneous_zero _ _ _, by simp, by simp⟩
  --> ih : Rep I l d (fun i => ∑ j ∈ Finset.range n, f j i) (∑ j ∈ Finset.range n, v j)
  --> ⊢ Rep I l d (fun i => ∑ j ∈ Finset.range (n + 1), f j i) (∑ j ∈ Finset.range (n + 1), v j)
  | succ n ih => simp only [Finset.sum_range_succ]; /-> ⊢ Rep I l d (fun i => ∑ j ∈ Finset.range n, f j i + f n i) (∑ j ∈ Finset.range n, v j + v n) -/ exact ih.add (h n)
lemma Rep.lin (c : ℕ → ℝ) : Rep I l 1 (fun i => ∑ k ∈ Finset.range 7, c k * (I.ex 1 i k : ℝ)) (∑ k : Fin 7, c k * l k) := by
  refine ⟨∑ k : Fin 7, MvPolynomial.C (c k) * MvPolynomial.X k, MvPolynomial.IsHomogeneous.sum _ _ _ fun k _ => MvPolynomial.isHomogeneous_C_mul_X _ _, by simp, fun m h => ?_⟩
  --> m : MI;  h : Finsupp.degree m = 1
  --> ⊢ MvPolynomial.coeff m (∑ k, MvPolynomial.C (c ↑k) * MvPolynomial.X k) = … (I.R m)
  simp only [Finset.sum_range, I.eR (by norm_num) h]
  --> ⊢ MvPolynomial.coeff m (∑ k, MvPolynomial.C (c ↑k) * MvPolynomial.X k) = ∑ x, c ↑x * ↑(m x)
  obtain ⟨j, rfl⟩ : m ∈ Set.range fun j => Finsupp.single j 1 := by rw [Finsupp.range_single_one]; /-> ⊢ m ∈ {d | Finsupp.degree d = 1} -/ exact h
  --> ⊢ MvPolynomial.coeff ((fun j => fun₀ | j => 1) j) … = ∑ x, c ↑x * ↑(((fun j => fun₀ | j => 1) j) x)
  simp [MvPolynomial.coeff_sum, MvPolynomial.coeff_X', Finsupp.single_apply, Finsupp.single_left_inj]
lemma Rep.mul (n : ℕ) (hn : d + e = n ∧ n < 21) : Rep I l d f v → Rep I l e g w → Rep I l n (fun i => ∑ j ∈ Finset.range (I.M e), if I.ex e j 0 ≤ I.ex n i 0 ∧ I.ex e j 1 ≤ I.ex n i 1 ∧ I.ex e j 2 ≤ I.ex n i 2 ∧ I.ex e j 3 ≤ I.ex n i 3 ∧ I.ex e j 4 ≤ I.ex n i 4 ∧ I.ex e j 5 ≤ I.ex n i 5 ∧ I.ex e j 6 ≤ I.ex n i 6 then
    f (I.rk (I.ex n i 0 - I.ex e j 0) (I.ex n i 1 - I.ex e j 1) (I.ex n i 2 - I.ex e j 2) (I.ex n i 3 - I.ex e j 3) (I.ex n i 4 - I.ex e j 4) (I.ex n i 5 - I.ex e j 5)) * g j else (0:ℝ)) (v * w)
  | ⟨p, a, b, c⟩, ⟨q, a', b', c'⟩ => ⟨p * q, hn.1 ▸ a.mul a', by simp [b, b'], fun m h => by
    have he : e < 21 := by omega
    have le (j) : (∀ k < 7, I.ex e j k ≤ I.ex n (I.R m) k) ↔ I.E e j ≤ m :=
      ⟨fun H k => I.eR hn.2 h k ▸ H k k.2, fun H k hk => (H ⟨k, hk⟩).trans (I.eR hn.2 h ⟨k, hk⟩).ge⟩
    replace le (j) : (I.ex e j 0 ≤ I.ex n (I.R m) 0 ∧ I.ex e j 1 ≤ I.ex n (I.R m) 1 ∧ I.ex e j 2 ≤ I.ex n (I.R m) 2 ∧ I.ex e j 3 ≤ I.ex n (I.R m) 3 ∧ I.ex e j 4 ≤ I.ex n (I.R m) 4 ∧ I.ex e j 5 ≤ I.ex n (I.R m) 5 ∧ I.ex e j 6 ≤ I.ex n (I.R m) 6) ↔ I.E e j ≤ m := by
      rw [← le]; /-> ⊢ … ↔ ∀ k < 7, I.ex e j k ≤ I.ex n (I.R m) k -/ simp only [Nat.forall_lt_succ_right, Nat.not_lt_zero, IsEmpty.forall_iff, implies_true, true_and, and_assoc]
    change _ = ∑ j ∈ Finset.range (I.M e), if I.ex e j 0 ≤ I.ex n (I.R m) 0 ∧ I.ex e j 1 ≤ I.ex n (I.R m) 1 ∧ I.ex e j 2 ≤ I.ex n (I.R m) 2 ∧ I.ex e j 3 ≤ I.ex n (I.R m) 3 ∧ I.ex e j 4 ≤ I.ex n (I.R m) 4 ∧ I.ex e j 5 ≤ I.ex n (I.R m) 5 ∧ I.ex e j 6 ≤ I.ex n (I.R m) 6 then f (I.R (I.E n (I.R m) - I.E e j)) * g j else (0:ℝ)
    --> ⊢ MvPolynomial.coeff m (p * q) = ∑ j ∈ Finset.range (I.M e), if I.ex e j 0 ≤ I.ex n (I.R m) 0 ∧ I.ex e j 1 ≤ I.ex n (I.R m) 1 ∧ I.ex e j 2 ≤ I.ex n (I.R m) 2 ∧ I.ex e j 3 ≤ I.ex n (I.R m) 3 ∧ I.ex e j 4 ≤ I.ex n (I.R m) 4 ∧ I.ex e j 5 ≤ I.ex n (I.R m) 5 ∧ I.ex e j 6 ≤ I.ex n (I.R m) 6 then f (I.R (I.E n (I.R m) - I.E e j)) * g j else 0
    simp only [le, I.ER hn.2 h, Nat.cast_zero]
    --> ⊢ MvPolynomial.coeff m (p * q) = ∑ x ∈ Finset.range (I.M e), if I.E e x ≤ m then f (I.R (m - I.E e x)) * g x else 0
    rw [MvPolynomial.coeff_mul, ← Finset.sum_filter]; symm
    --> ⊢ ∑ a ∈ Finset.range (I.M e) with I.E e a ≤ m, f (I.R (m - I.E e a)) * g a = ∑ x ∈ Finset.HasAntidiagonal.antidiagonal m, MvPolynomial.coeff x.1 p * MvPolynomial.coeff x.2 q
    refine Finset.sum_of_injOn (fun j => (m - I.E e j, I.E e j)) (fun i hi j hj E => ?_) (fun j hj => ?_) (fun z hz N => ?_) fun j hj => ?_
    --> i : ℕ;  hi : i ∈ ↑({a ∈ Finset.range (I.M e) | I.E e a ≤ m});  j : ℕ
    --> hj : j ∈ ↑({a ∈ Finset.range (I.M e) | I.E e a ≤ m})
    --> E : (fun j => (m - I.E e j, I.E e j)) i = (fun j => (m - I.E e j, I.E e j)) j  ⊢ i = j
    · simp at hi hj E; /-> hi : i < I.M e ∧ I.E e i ≤ m;  hj : j < I.M e ∧ I.E e j ≤ m;  E : m - I.E e i = m - I.E e j ∧ I.E e i = I.E e j -/ rw [← I.RE he hi.1, E.2, I.RE he hj.1]
    --> j : ℕ;  hj : j ∈ ↑({a ∈ Finset.range (I.M e) | I.E e a ≤ m})
    --> ⊢ (fun j => (m - I.E e j, I.E e j)) j ∈ ↑(Finset.HasAntidiagonal.antidiagonal m)
    · simp at hj; /-> hj : j < I.M e ∧ I.E e j ≤ m -/ simpa using tsub_add_cancel_of_le hj.2
    --> z : (Fin 7 →₀ ℕ) × (Fin 7 →₀ ℕ);  hz : z ∈ Finset.HasAntidiagonal.antidiagonal m
    --> N : z ∉ (fun j => (m - I.E e j, I.E e j)) '' ↑({a ∈ Finset.range (I.M e) | I.E e a ≤ m})
    --> ⊢ MvPolynomial.coeff z.1 p * MvPolynomial.coeff z.2 q = 0
    · replace hz : z.1 + z.2 = m := by simpa using hz
      rw [a'.coeff_eq_zero (d := z.2), mul_zero]
      --> ⊢ Finsupp.degree z.2 ≠ e
      intro D; subst hz
      --> D : Finsupp.degree z.2 = e;  h : Finsupp.degree (z.1 + z.2) = n
      --> le : ∀ (j : ℕ), I.ex e j 0 ≤ I.ex n (I.R (z.1 + z.2)) 0 ∧ I.ex e j 1 ≤ I.ex n (I.R (z.1 + z.2)) 1 ∧ I.ex e j 2 ≤ I.ex n (I.R (z.1 + z.2)) 2 ∧ I.ex e j 3 ≤ I.ex n (I.R (z.1 + z.2)) 3 ∧ I.ex e j 4 ≤ I.ex n (I.R (z.1 + z.2)) 4 ∧ I.ex e j 5 ≤ I.ex n (I.R (z.1 + z.2)) 5 ∧ I.ex e j 6 ≤ I.ex n (I.R (z.1 + z.2)) 6 ↔ I.E e j ≤ z.1 + z.2
      --> N : z ∉ (fun j => (z.1 + z.2 - I.E e j, I.E e j)) '' ↑({a ∈ Finset.range (I.M e) | I.E e a ≤ z.1 + z.2})
      --> ⊢ False
      exact N ⟨I.R z.2, by simp [I.lt he D, I.ER he D], by simp [I.ER he D]⟩
    --> j : ℕ;  hj : j ∈ {a ∈ Finset.range (I.M e) | I.E e a ≤ m}
    --> ⊢ f (I.R (m - I.E e j)) * g j = MvPolynomial.coeff (m - I.E e j, I.E e j).1 p * MvPolynomial.coeff (m - I.E e j, I.E e j).2 q
    · simp at hj
      --> hj : j < I.M e ∧ I.E e j ≤ m
      have D := I.dE he hj.1
      --> D : Finsupp.degree (I.E e j) = e
      have := congrArg Finsupp.degree (tsub_add_cancel_of_le hj.2)
      --> this : Finsupp.degree (m - I.E e j + I.E e j) = Finsupp.degree m
      rw [map_add] at this
      --> this : Finsupp.degree (m - I.E e j) + Finsupp.degree (I.E e j) = Finsupp.degree m
      rw [c' _ D, c (m - I.E e j) (by omega), I.RE he hj.1]⟩
lemma Rep.eq (hd : d < 21) (h : ∀ i < I.M d, f i = g i) : Rep I l d f v → Rep I l d g w → v = w
  | ⟨p, a, b, c⟩, ⟨q, a', b', c'⟩ => by
    --> ⊢ v = w
    rw [← b, ← b']; congr 1; ext m
    --> m : Fin 7 →₀ ℕ  ⊢ MvPolynomial.coeff m p = MvPolynomial.coeff m q
    by_cases k : m.degree = d
    --> k : Finsupp.degree m = d
    · rw [c m k, c' m k, h _ (I.lt hd k)]
    --> k : ¬Finsupp.degree m = d
    · rw [a.coeff_eq_zero k, a'.coeff_eq_zero k]
def Pos (I : IX) (O d : ℕ) (f : ℕ → ℕ) := ∀ l : L7, (∀ k, 0 ≤ l k) → 0 ≤ BB l d fun m => (f (I.R m) : ℝ) - O
lemma Rep.pos (h : Rep I l d f v) (hd : d < 21) (l0 : ∀ k, 0 ≤ l k) {O F} (P : Pos I O d F) {s : ℝ} (s0 : 0 < s)
    (k : ∀ i < I.M d, (F i : ℝ) - O ≤ (∏ k ∈ Finset.range 7, ((I.ex d i k).factorial : ℝ)) * (s * f i)) : 0 ≤ v := by
  obtain ⟨p, a, b, c⟩ := h.smul s
  --> p : MvPolynomial (Fin 7) ℝ;  a : p.IsHomogeneous d;  b : (MvPolynomial.eval l) p = s * v
  --> c : ∀ (m : MI), Finsupp.degree m = d → MvPolynomial.coeff m p = (fun i => s * f i) (I.R m)
  have := (P l l0).trans (BB_mono l0 (g := fun m => fa m * p.coeff m) fun m hm => by
    --> m : MI;  hm : Finsupp.degree m = d  ⊢ ↑(F (I.R m)) - ↑O ≤ fa m * MvPolynomial.coeff m p
    simpa only [Finset.prod_range, I.eR hd hm, c m hm, fa] using k _ (I.lt hd hm))
  --> this : 0 ≤ BB l d fun m => fa m * MvPolynomial.coeff m p
  rw [BB_ev l a, b, ← mul_assoc] at this
  --> this : 0 ≤ ↑d.factorial * s * v
  exact nonneg_of_mul_nonneg_right this (by positivity)
def ShOK (I : IX) (O d : ℕ) (SH : (ℕ → ℕ) → ℕ → ℕ → ℕ → ℕ) := ∀ f (a c : Fin 7), a ≠ c → ∀ m : MI, m.degree = d → (SH f a c (I.R m) : ℝ) - O ≤ sh a c (fun m => (f (I.R m) : ℝ) - O) m
def Ck (M O : ℕ) (SH : (ℕ → ℕ) → ℕ → ℕ → ℕ → ℕ) (TA TC RT : ℕ → ℕ) (t : ℕ) : (ℕ → ℕ) → ℕ → ℕ → ℕ :=
  t.rec (fun _ _ _ => 1) fun _ R f n j => if TA n = TC n then ∑ i ∈ Finset.range M, (O - f i) else
    ∑ s ∈ Finset.range 2, if j = 0 ∨ (j - 1) % 2 = s then R (SH f (if s = 0 then TA n else TC n) (if s = 0 then TC n else TA n)) (if s = 0 then n + 1 else RT n) ((j - 1) / 2) else 0
lemma Ck_pos {O SH TA TC RT} (hd : d < 21) (ok : ShOK I O d SH) (ta : ∀ n, TA n < 7) (tc : ∀ n, TC n < 7) (t) (F n) (L : ℕ) (h : ∀ j < 2^L, Ck (I.M d) O SH TA TC RT t F n (j + (2^L - 1)) = 0) : Pos I O d F := by
  induction t generalizing F n L with
  --> h : ∀ j < 2 ^ L, Ck (I.M d) O SH TA TC RT 0 F n (j + (2 ^ L - 1)) = 0
  | zero => exact absurd (h 0 (by positivity)) one_ne_zero
  | succ t ih =>
    --> ih : ∀ (F : ℕ → ℕ) (n L : ℕ), (∀ j < 2 ^ L, Ck (I.M d) O SH TA TC RT t F n (j + (2 ^ L - 1)) = 0) → Pos I O d F
    --> h : ∀ j < 2 ^ L, Ck (I.M d) O SH TA TC RT (t + 1) F n (j + (2 ^ L - 1)) = 0
    intro l l0
    --> l : L7;  l0 : ∀ (k : Fin 7), 0 ≤ l k  ⊢ 0 ≤ BB l d fun m => ↑(F (I.R m)) - ↑O
    by_cases e : TA n = TC n
    --> e : TA n = TC n
    · have := Finset.sum_eq_zero_iff.1 ((if_pos e).symm.trans (h 0 (by positivity)))
      --> this : ∀ i ∈ Finset.range (I.M d), O - F i = 0
      refine (BB0 l d).ge.trans (BB_mono l0 fun m hm => ?_)
      --> m : MI;  hm : Finsupp.degree m = d  ⊢ 0 ≤ ↑(F (I.R m)) - ↑O
      exact sub_nonneg.2 (Nat.cast_le.2 (Nat.le_of_sub_eq_zero (this _ (Finset.mem_range.2 (I.lt hd hm)))))
    --> e : ¬TA n = TC n
    have P (s) (hs : s < 2) : Pos I O d (SH F (if s = 0 then TA n else TC n) (if s = 0 then TC n else TA n)) := by
      have H (j hj) := Finset.sum_eq_zero_iff.1 ((if_neg e).symm.trans (h j hj)) s (Finset.mem_range.2 hs)
      refine ih _ (if s = 0 then n + 1 else RT n) (L-1) fun j hj => ?_
      --> j : ℕ;  hj : j < 2 ^ (L - 1)
      --> ⊢ Ck (I.M d) O SH TA TC RT t … (if s = 0 then n + 1 else RT n) (j + (2 ^ (L - 1) - 1)) = 0
      rcases L with _ | L
      --> h : ∀ j < 2 ^ 0, Ck (I.M d) O SH TA TC RT (t + 1) F n (j + (2 ^ 0 - 1)) = 0;  hj : j < 2 ^ (0 - 1)
      --> ⊢ Ck (I.M d) O SH TA TC RT t … (if s = 0 then n + 1 else RT n) (j + (2 ^ (0 - 1) - 1)) = 0
      · obtain rfl : j = 0 := by simpa using hj
        --> ⊢ Ck (I.M d) O SH TA TC RT t … (if s = 0 then n + 1 else RT n) (0 + (2 ^ (0 - 1) - 1)) = 0
        exact (if_pos (Or.inl rfl)).symm.trans (H 0 (by simp))
      --> h : ∀ j < 2 ^ (L + 1), Ck (I.M d) O SH TA TC RT (t + 1) F n (j + (2 ^ (L + 1) - 1)) = 0
      --> hj : j < 2 ^ (L + 1 - 1)
      --> ⊢ Ck (I.M d) O SH TA TC RT t … (if s = 0 then n + 1 else RT n) (j + (2 ^ (L + 1 - 1) - 1)) = 0
      · rw [Nat.add_sub_cancel] at hj ⊢
        --> hj : j < 2 ^ L  ⊢ Ck (I.M d) O SH TA TC RT t … (if s = 0 then n + 1 else RT n) (j + (2 ^ L - 1)) = 0
        have := H (2*j+s) (by omega)
        rwa [if_pos (by omega), show (2*j+s+(2^(L+1)-1)-1)/2 = j + (2^L-1) by omega] at this
    have G (a c : Fin 7) (n : a ≠ c) (le : l a ≤ l c) (p : Pos I O d (SH F a c)) : 0 ≤ BB l d fun m => (F (I.R m) : ℝ) - O := by
      have z (k) : 0 ≤ nl a c l k := by unfold nl; /-> ⊢ 0 ≤ if k = a then 2 * l a else if k = c then l c - l a else l k -/ split_ifs <;> linarith [l0 a, l0 k]
      rw [← BB_sh n]; /-> ⊢ 0 ≤ BB (nl a c l) d (sh a c fun m => ↑(F (I.R m)) - ↑O) -/ exact (p _ z).trans (BB_mono z (ok F a c n))
    rcases le_total (l ⟨_, ta n⟩) (l ⟨_, tc n⟩) with k | k
    --> k : l ⟨TA n, ⋯⟩ ≤ l ⟨TC n, ⋯⟩
    · exact G _ _ (by simpa using e) k (P 0 (by simp))
    --> k : l ⟨TC n, ⋯⟩ ≤ l ⟨TA n, ⋯⟩
    · exact G _ _ (by simpa using Ne.symm e) k (P 1 (by simp))
def SHn (ex : ℕ → ℕ → ℕ) (B : ℕ → ℕ → ℕ) (ix : ℕ → ℕ → ℕ → ℕ → ℕ) (f : ℕ → ℕ) (a c i : ℕ) : ℕ :=
  (∑ j ∈ Finset.range (ex i a + 1), B (ex i a) j * (f (ix a c i j) / 1048576)) + (∑ j ∈ Finset.range (ex i a + 1), B (ex i a) j * (f (ix a c i j) % 1048576)) / 1048576
lemma shok (hd : d < 21) (O) {B : ℕ → ℕ → ℕ} {ix : ℕ → ℕ → ℕ → ℕ → ℕ} (hB : ∀ r < 21, ∀ j < r + 1, (B r j : ℝ) * 2^r = 1048576 * r.choose j)
    (hx : ∀ a < 7, ∀ c < 7, a = c ∨ ∀ i < I.M d, ∀ j < I.ex d i a + 1, ix a c i j = (fun m : ℕ → ℕ => I.rk (m 0) (m 1) (m 2) (m 3) (m 4) (m 5)) fun k => if k = a then I.ex d i k - j else if k = c then I.ex d i k + j else I.ex d i k) :
    ShOK I O d (SHn (I.ex d) B ix) := by
  intro f a c n m hm
  --> f : ℕ → ℕ;  a c : Fin 7;  n : a ≠ c;  m : MI;  hm : Finsupp.degree m = d
  --> ⊢ ↑(SHn (I.ex d) B ix f (↑a) (↑c) (I.R m)) - ↑O ≤ sh a c (fun m => ↑(f (I.R m)) - ↑O) m
  have hx := ((hx a a.2 c c.2).resolve_left (Fin.val_ne_of_ne n)) _ (I.lt hd hm)
  --> hx : ∀ j < I.ex d (I.R m) ↑a + 1, ix (↑a) (↑c) (I.R m) j = … fun k => if k = ↑a then I.ex d (I.R m) k - j else if k = ↑c then I.ex d (I.R m) k + j else I.ex d (I.R m) k
  have ma : m a < 21 := (hm ▸ Finsupp.le_degree a m).trans_lt hd
  rw [I.eR hd hm] at hx
  --> hx : ∀ j < m a + 1, …
  have e (j) (hj : j < m a + 1) : I.R (m.erase a + Finsupp.single c j + Finsupp.single a (m a - j)) = ix a c (I.R m) j := by
    have (k : Fin 7) : (m.erase a + Finsupp.single c j + Finsupp.single a (m a - j) : MI) k = if k.1 = a then I.ex d (I.R m) k - j else if k.1 = c then I.ex d (I.R m) k + j else I.ex d (I.R m) k := by
      simp only [I.eR hd hm, Fin.val_inj, Finsupp.add_apply, Finsupp.single_apply, Finsupp.erase_apply]; clear hx hB; /-> hx : ∀ a < 7, ∀ c < 7, a = c ∨ ∀ i < I.M d, ∀ j < I.ex d i a + 1, ix a c i j = … fun k => if k = a then I.ex d i k - j else if k = c then I.ex d i k + j else I.ex d i k  ⊢ (((if k = a then 0 else m k) + if c = k then j else 0) + if a = k then m a - j else 0) = if k = a then m k - j else if k = c then m k + j else m k -/ grind
    rw [hx j hj, IX.R]; simp only [this]; rfl
  have le : SHn (I.ex d) B ix f a c (I.R m) * 1048576 ≤ ∑ j ∈ Finset.range (m a + 1), B (m a) j * f (ix a c (I.R m) j) := by
    rw [SHn, I.eR hd hm, add_mul]
    --> ⊢ (∑ j ∈ Finset.range (m a + 1), B (m a) j * (f (ix (↑a) (↑c) (I.R m) j) / 1048576)) * 1048576 + (∑ j ∈ Finset.range (m a + 1), B (m a) j * (f (ix (↑a) (↑c) (I.R m) j) % 1048576)) / 1048576 * 1048576 ≤ …
    refine (Nat.add_le_add_left (Nat.div_mul_le_self _ _) _).trans_eq ?_
    --> ⊢ … + ∑ j ∈ Finset.range (m a + 1), … = …
    simp only [Finset.sum_mul, ← Finset.sum_add_distrib, mul_assoc, ← mul_add, Nat.div_add_mod']
  have le := mul_le_mul_of_nonneg_right ((Nat.cast_le (α := ℝ)).2 le) (show (0:ℝ) ≤ 2^m a by positivity)
  --> le : ↑(… * 1048576) * 2 ^ m a ≤ ↑(∑ j ∈ Finset.range (m a + 1), …) * 2 ^ m a
  push_cast at le
  --> le : ↑(SHn (I.ex d) B ix f (↑a) (↑c) (I.R m)) * 1048576 * 2 ^ m a ≤ (∑ x ∈ Finset.range (m a + 1), ↑(B (m a) x) * ↑(f (ix (↑a) (↑c) (I.R m) x))) * 2 ^ m a
  have : (∑ j ∈ Finset.range (m a + 1), (B (m a) j : ℝ) * f (ix a c (I.R m) j)) * 2^m a = 1048576 * ∑ j ∈ Finset.range (m a + 1), ((m a).choose j : ℝ) * f (I.R (m.erase a + Finsupp.single c j + Finsupp.single a (m a - j))) := by
    rw [Finset.sum_mul, Finset.mul_sum]; refine Finset.sum_congr rfl fun j hj => ?_
    --> j : ℕ;  hj : j ∈ Finset.range (m a + 1)  ⊢ … * 2 ^ m a = 1048576 * (↑((m a).choose j) * …)
    have hj := Finset.mem_range.1 hj
    --> hj : j < m a + 1
    rw [e j hj, mul_right_comm, hB _ ma j hj, mul_assoc]
  have t : ∑ j ∈ Finset.range (m a + 1), ((m a).choose j : ℝ) = 2^m a := by exact_mod_cast Nat.sum_range_choose _
  rw [sh, dc_eq, le_div_iff₀ (by positivity)]
  --> ⊢ (… - ↑O) * 2 ^ m a ≤ ∑ j ∈ Finset.range (m a + 1), ↑((m a).choose j) * (↑(f (I.R ((Finsupp.erase a m + fun₀ | c => j) + fun₀ | a => m a - j))) - ↑O)
  simp only [mul_sub, Finset.sum_sub_distrib, ← Finset.sum_mul, t]
  --> ⊢ … ≤ ∑ x ∈ Finset.range (m a + 1), ↑((m a).choose x) * ↑(f (I.R ((Finsupp.erase a m + fun₀ | c => x) + fun₀ | a => m a - x))) - 2 ^ m a * ↑O
  linarith
end
end S
end
noncomputable section
namespace S
open Real Set Filter Topology Matrix
lemma tstep (d t : ℕ) (f g : ℕ → ℕ) (h : ℕ → ℕ → ℕ → ℕ → ℕ) (n j : ℕ) (e : f = g) (k : ∀ a c n j, h a c n j = Ck (Numerics.M d) Numerics.OO (SHn (Numerics.ex d) Numerics.BN (Numerics.ix d)) Numerics.TA Numerics.TC Numerics.RT t (SHn (Numerics.ex d) Numerics.BN (Numerics.ix d) f a c) n j) :
    (if Numerics.TA n = Numerics.TC n then ∑ i ∈ Finset.range (Numerics.M d), (Numerics.OO - f i) else ∑ s ∈ Finset.range 2, if j = 0 ∨ (j-1) % 2 = s then h (if s = 0 then Numerics.TA n else Numerics.TC n) (if s = 0 then Numerics.TC n else Numerics.TA n) (if s = 0 then n+1 else Numerics.RT n) ((j-1)/2) else 0) = Ck (Numerics.M d) Numerics.OO (SHn (Numerics.ex d) Numerics.BN (Numerics.ix d)) Numerics.TA Numerics.TC Numerics.RT (t+1) g n j := by
  subst e; simp only [k]; rfl
lemma tfe (d a c : ℕ) (f gg : ℕ → ℕ) (e : gg = fun i => f (Numerics.L2 d a c i)) :
    (fun i => (∑ u ∈ Finset.range (Numerics.ex d i a + 1), Numerics.BN (Numerics.ex d i a) u * (gg (if d = 20 then Numerics.PS a c i + u else Numerics.ix0 d a c i u) / 1048576)) + (∑ u ∈ Finset.range (Numerics.ex d i a + 1), Numerics.BN (Numerics.ex d i a) u * (gg (if d = 20 then Numerics.PS a c i + u else Numerics.ix0 d a c i u) % 1048576)) / 1048576) = SHn (Numerics.ex d) Numerics.BN (Numerics.ix d) f a c := by
  subst e; /-> ⊢ (fun i => ∑ u ∈ …, Numerics.BN (Numerics.ex d i a) u * ((fun i => f (Numerics.L2 d a c i)) … / 1048576) + (∑ u ∈ …, Numerics.BN (Numerics.ex d i a) u * ((fun i => f (Numerics.L2 d a c i)) … % 1048576)) / 1048576) = … -/ rfl
set_option maxHeartbeats 2000000 in
set_option maxRecDepth 100000 in
lemma tree_eq (d o n j) : Numerics.tree d o n j = Ck (Numerics.M d) Numerics.OO (SHn (Numerics.ex d) Numerics.BN (Numerics.ix d)) Numerics.TA Numerics.TC Numerics.RT 41 (fun i => Numerics.FD (o + i)) n j := by
  unfold Numerics.tree
  extract_lets -underBinder -merge +onlyGivenNames f h
  --> f : ℕ → ℕ;  h : ℕ → ℕ → ℕ → ℕ → ℕ
  --> ⊢ (if Numerics.TA n = Numerics.TC n then ∑ i ∈ Finset.range (Numerics.M d), (Numerics.OO - f i) else ∑ s ∈ Finset.range 2, if j = 0 ∨ (j - 1) % 2 = s then h (if s = 0 then Numerics.TA n else Numerics.TC n) (if s = 0 then Numerics.TC n else Numerics.TA n) (if s = 0 then n + 1 else Numerics.RT n) ((j - 1) / 2) else 0) = …
  refine tstep d _ f _ h _ _ rfl fun a c n j => ?_
  --> a c : ℕ
  --> ⊢ h a c n j = Ck (Numerics.M d) Numerics.OO … Numerics.TA Numerics.TC Numerics.RT 40 (SHn (Numerics.ex d) Numerics.BN (Numerics.ix d) f a c) n j
  conv_lhs => unfold h
  iterate 40
    extract_lets -underBinder -merge +onlyGivenNames gg f' h
    refine tstep d _ f' _ h _ _ (tfe d a c _ gg rfl) fun a c n j => ?_
    conv_lhs => unfold h
  --> gg f' : ℕ → ℕ  ⊢ (long)
  rfl
end S
end
noncomputable section
namespace S
open Real Set Filter Topology Matrix
def Tri (r : ℕ → ℝ) := r 5 ≤ r 4 + r 3 ∧ r 1 ≤ r 0 + r 3 ∧ r 2 ≤ r 0 + r 4 ∧ r 4 ≤ r 5 + r 3 ∧ r 0 ≤ r 1 + r 3 ∧ r 2 ≤ r 1 + r 5 ∧ r 3 ≤ r 5 + r 4 ∧ r 0 ≤ r 2 + r 4 ∧ r 1 ≤ r 2 + r 5 ∧ r 3 ≤ r 1 + r 0 ∧ r 4 ≤ r 2 + r 0 ∧ r 5 ≤ r 2 + r 1
set_option maxHeartbeats 1000000 in
lemma cover (r : ℕ → ℝ) (r6 : r 6 = 1) (h : Tri r) : ∃ c < 3, ∃ l : L7, (∀ k, 0 ≤ l k) ∧ ∀ a < 7, ∑ k : Fin 7, (Numerics.RC c a k : ℝ) * l k = r a := by
  obtain ⟨_,_,_,_,_,_,_,_,_,_,_,_⟩ := h
  --> left✝¹⁰ : r 5 ≤ r 4 + r 3;  left✝⁹ : r 1 ≤ r 0 + r 3;  left✝⁸ : r 2 ≤ r 0 + r 4
  --> left✝⁷ : r 4 ≤ r 5 + r 3;  left✝⁶ : r 0 ≤ r 1 + r 3;  left✝⁵ : r 2 ≤ r 1 + r 5
  --> left✝⁴ : r 3 ≤ r 5 + r 4;  left✝³ : r 0 ≤ r 2 + r 4;  left✝² : r 1 ≤ r 2 + r 5
  --> left✝¹ : r 3 ≤ r 1 + r 0;  left✝ : r 4 ≤ r 2 + r 0;  right✝ : r 5 ≤ r 2 + r 1
  obtain ⟨_,_⟩ | ⟨_,_⟩ | ⟨_,_⟩ : (r 1 + r 4 ≤ r 0 + r 5 ∧ r 2 + r 3 ≤ r 0 + r 5) ∨ (r 0 + r 5 ≤ r 1 + r 4 ∧ r 2 + r 3 ≤ r 1 + r 4) ∨ (r 0 + r 5 ≤ r 2 + r 3 ∧ r 1 + r 4 ≤ r 2 + r 3) := by grind
  · refine ⟨0, by norm_num, ![(1/32) * r 3 + (1/32) * r 4 + (-1/32) * r 5, (-1/16) * r 0 + (1/16) * r 1 + (1/16) * r 3, (-1/16) * r 0 + (1/16) * r 2 + (1/16) * r 4, (1/16) * r 1 + (1/16) * r 2 + (-1/16) * r 5, (1/16) * r 0 + (-1/16) * r 1 + (-1/16) * r 4 + (1/16) * r 5, (1/16) * r 0 + (-1/16) * r 2 + (-1/16) * r 3 + (1/16) * r 5, 1], fun k => ?_, fun a ha => ?_⟩
    --> k : Fin 7
    --> ⊢ 0 ≤ ![1 / 32 * r 3 + 1 / 32 * r 4 + -1 / 32 * r 5, -1 / 16 * r 0 + 1 / 16 * r 1 + 1 / 16 * r 3, -1 / 16 * r 0 + 1 / 16 * r 2 + 1 / 16 * r 4, 1 / 16 * r 1 + 1 / 16 * r 2 + -1 / 16 * r 5, 1 / 16 * r 0 + -1 / 16 * r 1 + -1 / 16 * r 4 + 1 / 16 * r 5, 1 / 16 * r 0 + -1 / 16 * r 2 + -1 / 16 * r 3 + 1 / 16 * r 5, 1] k
    · fin_cases k <;> simp <;> linarith
    --> a : ℕ;  ha : a < 7
    --> ⊢ ∑ k, ↑(Numerics.RC 0 a ↑k) * ![1 / 32 * r 3 + 1 / 32 * r 4 + -1 / 32 * r 5, -1 / 16 * r 0 + 1 / 16 * r 1 + 1 / 16 * r 3, -1 / 16 * r 0 + 1 / 16 * r 2 + 1 / 16 * r 4, 1 / 16 * r 1 + 1 / 16 * r 2 + -1 / 16 * r 5, 1 / 16 * r 0 + -1 / 16 * r 1 + -1 / 16 * r 4 + 1 / 16 * r 5, 1 / 16 * r 0 + -1 / 16 * r 2 + -1 / 16 * r 3 + 1 / 16 * r 5, 1] k = r a
    · interval_cases a <;> simp [Fin.sum_univ_seven, Numerics.RC] <;> linarith
  · refine ⟨1, by norm_num, ![(1/32) * r 0 + (-1/32) * r 1 + (1/32) * r 3, (1/16) * r 3 + (-1/16) * r 4 + (1/16) * r 5, (-1/16) * r 1 + (1/16) * r 2 + (1/16) * r 5, (1/16) * r 0 + (1/16) * r 2 + (-1/16) * r 4, (-1/16) * r 0 + (1/16) * r 1 + (1/16) * r 4 + (-1/16) * r 5, (1/16) * r 1 + (-1/16) * r 2 + (-1/16) * r 3 + (1/16) * r 4, 1], fun k => ?_, fun a ha => ?_⟩
    --> k : Fin 7
    --> ⊢ 0 ≤ ![1 / 32 * r 0 + -1 / 32 * r 1 + 1 / 32 * r 3, 1 / 16 * r 3 + -1 / 16 * r 4 + 1 / 16 * r 5, -1 / 16 * r 1 + 1 / 16 * r 2 + 1 / 16 * r 5, 1 / 16 * r 0 + 1 / 16 * r 2 + -1 / 16 * r 4, -1 / 16 * r 0 + 1 / 16 * r 1 + 1 / 16 * r 4 + -1 / 16 * r 5, 1 / 16 * r 1 + -1 / 16 * r 2 + -1 / 16 * r 3 + 1 / 16 * r 4, 1] k
    · fin_cases k <;> simp <;> linarith
    --> a : ℕ;  ha : a < 7
    --> ⊢ ∑ k, ↑(Numerics.RC 1 a ↑k) * ![1 / 32 * r 0 + -1 / 32 * r 1 + 1 / 32 * r 3, 1 / 16 * r 3 + -1 / 16 * r 4 + 1 / 16 * r 5, -1 / 16 * r 1 + 1 / 16 * r 2 + 1 / 16 * r 5, 1 / 16 * r 0 + 1 / 16 * r 2 + -1 / 16 * r 4, -1 / 16 * r 0 + 1 / 16 * r 1 + 1 / 16 * r 4 + -1 / 16 * r 5, 1 / 16 * r 1 + -1 / 16 * r 2 + -1 / 16 * r 3 + 1 / 16 * r 4, 1] k = r a
    · interval_cases a <;> simp [Fin.sum_univ_seven, Numerics.RC] <;> linarith
  · refine ⟨2, by norm_num, ![(1/32) * r 0 + (-1/32) * r 2 + (1/32) * r 4, (1/16) * r 1 + (-1/16) * r 2 + (1/16) * r 5, (-1/16) * r 3 + (1/16) * r 4 + (1/16) * r 5, (1/16) * r 0 + (1/16) * r 1 + (-1/16) * r 3, (-1/16) * r 0 + (1/16) * r 2 + (1/16) * r 3 + (-1/16) * r 5, (-1/16) * r 1 + (1/16) * r 2 + (1/16) * r 3 + (-1/16) * r 4, 1], fun k => ?_, fun a ha => ?_⟩
    --> k : Fin 7
    --> ⊢ 0 ≤ ![1 / 32 * r 0 + -1 / 32 * r 2 + 1 / 32 * r 4, 1 / 16 * r 1 + -1 / 16 * r 2 + 1 / 16 * r 5, -1 / 16 * r 3 + 1 / 16 * r 4 + 1 / 16 * r 5, 1 / 16 * r 0 + 1 / 16 * r 1 + -1 / 16 * r 3, -1 / 16 * r 0 + 1 / 16 * r 2 + 1 / 16 * r 3 + -1 / 16 * r 5, -1 / 16 * r 1 + 1 / 16 * r 2 + 1 / 16 * r 3 + -1 / 16 * r 4, 1] k
    · fin_cases k <;> simp <;> linarith
    --> a : ℕ;  ha : a < 7
    --> ⊢ ∑ k, ↑(Numerics.RC 2 a ↑k) * ![1 / 32 * r 0 + -1 / 32 * r 2 + 1 / 32 * r 4, 1 / 16 * r 1 + -1 / 16 * r 2 + 1 / 16 * r 5, -1 / 16 * r 3 + 1 / 16 * r 4 + 1 / 16 * r 5, 1 / 16 * r 0 + 1 / 16 * r 1 + -1 / 16 * r 3, -1 / 16 * r 0 + 1 / 16 * r 2 + 1 / 16 * r 3 + -1 / 16 * r 5, -1 / 16 * r 1 + 1 / 16 * r 2 + 1 / 16 * r 3 + -1 / 16 * r 4, 1] k = r a
    · interval_cases a <;> simp [Fin.sum_univ_seven, Numerics.RC] <;> linarith
class F0 : Prop where
  f : Facts
variable [F0]
def II : IX := ⟨Numerics.M, Numerics.ex, Numerics.rk, F0.f.1, fun d hd m hm => by
  --> ⊢ Numerics.rk (m 0) (m 1) (m 2) (m 3) (m 4) (m 5) < Numerics.M d ∧ ∀ (k : Fin 7), Numerics.ex d (Numerics.rk (m 0) (m 1) (m 2) (m 3) (m 4) (m 5)) ↑k = m k
  rw [Finsupp.degree_eq_sum, Fin.sum_univ_seven] at hm
  --> hm : m 0 + m 1 + m 2 + m 3 + m 4 + m 5 + m 6 = d
  obtain ⟨a, h0, h1, h2, h3, h4, h5, h6⟩ := F0.f.2.1 d hd (m 0) (by omega) (m 1) (by omega) (m 2) (by omega) (m 3) (by omega) (m 4) (by omega) (m 5) (by omega)
  --> a : Numerics.rk (m 0) (m 1) (m 2) (m 3) (m 4) (m 5) < Numerics.M d
  --> h0 : Numerics.ex d (Numerics.rk (m 0) (m 1) (m 2) (m 3) (m 4) (m 5)) 0 = m 0
  --> h1 : Numerics.ex d (Numerics.rk (m 0) (m 1) (m 2) (m 3) (m 4) (m 5)) 1 = m 1
  --> h2 : Numerics.ex d (Numerics.rk (m 0) (m 1) (m 2) (m 3) (m 4) (m 5)) 2 = m 2
  --> h3 : Numerics.ex d (Numerics.rk (m 0) (m 1) (m 2) (m 3) (m 4) (m 5)) 3 = m 3
  --> h4 : Numerics.ex d (Numerics.rk (m 0) (m 1) (m 2) (m 3) (m 4) (m 5)) 4 = m 4
  --> h5 : Numerics.ex d (Numerics.rk (m 0) (m 1) (m 2) (m 3) (m 4) (m 5)) 5 = m 5
  --> h6 : Numerics.ex d (Numerics.rk (m 0) (m 1) (m 2) (m 3) (m 4) (m 5)) 6 = d - m 0 - m 1 - m 2 - m 3 - m 4 - m 5
  refine ⟨a, fun k => ?_⟩
  --> k : Fin 7
  fin_cases k
  --> ⊢ Numerics.ex d … ↑((fun i => i) ⟨0, ⋯⟩) = m ((fun i => i) ⟨0, ⋯⟩)
  exacts [h0, h1, h2, h3, h4, h5, h6.trans (show _ = m 6 by omega)]⟩
def RR (l : L7) (c : ℕ) (r : ℕ → ℝ) := ∀ a, Rep II l 1 (Numerics.pr c a) (r a)
lemma Rp1 {l c r} (h : RR l c r) (u : ℕ) (v : ℕ) : Rep II l 2 (Numerics.p1 c u v) ((r u) * (r v)) := by
  have := (Rep.mul (d := 1) (e := 1) 2 (by decide) (h u) (h v))
  exact this
def vrr (r : ℕ → ℝ) (u : ℕ) (v : ℕ) : ℝ := ((r u) * (r v))
lemma Rprr {l c r} (h : RR l c r) (u : ℕ) (v : ℕ) : Rep II l 2 (Numerics.prr c u v) (vrr r u v) := by
  have := (Rp1 h u v)
  --> this : Rep II l 2 (Numerics.p1 c u v) (r u * r v)
  exact this
lemma Rp3 {l c r} (h : RR l c r) : Rep II l 4 (Numerics.p3 c ) ((vrr r 6 6) * (vrr r 6 6)) := by
  have := (Rep.mul (d := 2) (e := 2) 4 (by decide) (Rprr h 6 6) (Rprr h 6 6))
  exact this
lemma Rp4 {l c r} (h : RR l c r) : Rep II l 4 (Numerics.p4 c ) ((vrr r 6 6) * (vrr r 6 6)) := by
  have := (Rp3 h )
  --> this : Rep II l 4 (Numerics.p3 c) (vrr r 6 6 * vrr r 6 6)
  exact this
def vm0 (r : ℕ → ℝ) (j : ℕ) : ℝ := (r (Numerics.ID j 0))
lemma Rpm0 {l c r} (h : RR l c r) (j : ℕ) : Rep II l 1 (Numerics.pm0 c j) (vm0 r j) := by
  have := (h (Numerics.ID j 0))
  --> this : Rep II l 1 (Numerics.pr c (Numerics.ID j 0)) (r (Numerics.ID j 0))
  exact this
def vd0 (r : ℕ → ℝ) (j : ℕ) (b : ℕ) : ℝ := ((Numerics.dl (Numerics.ID j 0) b) * (r 6))
lemma Rpd0 {l c r} (h : RR l c r) (j : ℕ) (b : ℕ) : Rep II l 1 (Numerics.pd0 c j b) (vd0 r j b) := by
  have := (Rep.smul (Numerics.dl (Numerics.ID j 0) b) (h 6))
  --> this : Rep II l 1 (fun i => Numerics.dl (Numerics.ID j 0) b * Numerics.pr c 6 i) (Numerics.dl (Numerics.ID j 0) b * r 6)
  exact this
lemma Rp7 {l c r} (h : RR l c r) (j : ℕ) : Rep II l 2 (Numerics.p7 c j) ((vm0 r j) * (r (Numerics.ID j 1))) := by
  have := (Rep.mul (d := 1) (e := 1) 2 (by decide) (Rpm0 h j) (h (Numerics.ID j 1)))
  exact this
def vm1 (r : ℕ → ℝ) (j : ℕ) : ℝ := ((vm0 r j) * (r (Numerics.ID j 1)))
lemma Rpm1 {l c r} (h : RR l c r) (j : ℕ) : Rep II l 2 (Numerics.pm1 c j) (vm1 r j) := by
  have := (Rp7 h j)
  --> this : Rep II l 2 (Numerics.p7 c j) (vm0 r j * r (Numerics.ID j 1))
  exact this
lemma Rp9 {l c r} (h : RR l c r) (b : ℕ) (j : ℕ) : Rep II l 2 (Numerics.p9 c b j) ((vd0 r j b) * (r (Numerics.ID j 1))) := by
  have := (Rep.mul (d := 1) (e := 1) 2 (by decide) (Rpd0 h j b) (h (Numerics.ID j 1)))
  exact this
lemma Rp10 {l c r} (h : RR l c r) (b : ℕ) (j : ℕ) : Rep II l 1 (Numerics.p10 c b j) ((Numerics.dl (Numerics.ID j 1) b) * (r 6)) := by
  have := (Rep.smul (Numerics.dl (Numerics.ID j 1) b) (h 6))
  --> this : Rep II l 1 (fun i => Numerics.dl (Numerics.ID j 1) b * Numerics.pr c 6 i) (Numerics.dl (Numerics.ID j 1) b * r 6)
  exact this
lemma Rp11 {l c r} (h : RR l c r) (b : ℕ) (j : ℕ) : Rep II l 2 (Numerics.p11 c b j) ((vm0 r j) * ((Numerics.dl (Numerics.ID j 1) b) * (r 6))) := by
  have := (Rep.mul (d := 1) (e := 1) 2 (by decide) (Rpm0 h j) (Rp10 h b j))
  exact this
def vd1 (r : ℕ → ℝ) (j : ℕ) (b : ℕ) : ℝ := (((vd0 r j b) * (r (Numerics.ID j 1))) + ((vm0 r j) * ((Numerics.dl (Numerics.ID j 1) b) * (r 6))))
lemma Rpd1 {l c r} (h : RR l c r) (j : ℕ) (b : ℕ) : Rep II l 2 (Numerics.pd1 c j b) (vd1 r j b) := by
  have := (Rep.add (Rp9 h b j) (Rp11 h b j))
  --> this : Rep II l 2 (fun i => Numerics.p9 c b j i + Numerics.p11 c b j i) (vd0 r j b * r (Numerics.ID j 1) + vm0 r j * (Numerics.dl (Numerics.ID j 1) b * r 6))
  exact this

-- Left out here: 24 repetitive declarations (Rp13, vm2, Rpm2, …, Rpd4).
def vN (r : ℕ → ℝ) (e : ℕ) : ℝ := (∑ j ∈ Finset.range 462, ((Numerics.Z e j) * (vm4 r j)))
lemma RpN {l c r} (h : RR l c r) (e : ℕ) : Rep II l 5 (Numerics.pN c e) (vN r e) := by
  have := (Rep.sum 462 fun j => (Rep.smul (Numerics.Z e j) (Rpm4 h j)))
  --> this : Rep II l 5 (fun i => ∑ j ∈ Finset.range 462, Numerics.Z e j * Numerics.pm4 c j i) (∑ j ∈ Finset.range 462, Numerics.Z e j * vm4 r j)
  exact this
def vdN (r : ℕ → ℝ) (e : ℕ) (b : ℕ) : ℝ := (∑ j ∈ Finset.range 462, ((Numerics.Z e j) * (vd4 r j b)))
lemma RpdN {l c r} (h : RR l c r) (e : ℕ) (b : ℕ) : Rep II l 5 (Numerics.pdN c e b) (vdN r e b) := by
  have := (Rep.sum 462 fun j => (Rep.smul (Numerics.Z e j) (Rpd4 h j b)))
  --> this : Rep II l 5 (fun i => ∑ j ∈ Finset.range 462, Numerics.Z e j * Numerics.pd4 c j b i) (∑ j ∈ Finset.range 462, Numerics.Z e j * vd4 r j b)
  exact this
def vq (r : ℕ → ℝ) : ℝ := (∑ u ∈ Finset.range 7, (∑ v ∈ Finset.range 7, ((Numerics.qc u v) * (vrr r u v))))
lemma Rpq {l c r} (h : RR l c r) : Rep II l 2 (Numerics.pq c ) (vq r ) := by
  have := (Rep.sum 7 fun u => (Rep.sum 7 fun v => (Rep.smul (Numerics.qc u v) (Rprr h u v))))
  --> this : Rep II l 2 (fun i => ∑ j ∈ Finset.range 7, ∑ j_1 ∈ Finset.range 7, Numerics.qc j j_1 * Numerics.prr c j j_1 i) (∑ j ∈ Finset.range 7, ∑ j_1 ∈ Finset.range 7, Numerics.qc j j_1 * vrr r j j_1)
  exact this
def vq1 (r : ℕ → ℝ) (a : ℕ) : ℝ := (∑ v ∈ Finset.range 7, ((Numerics.q2 a v) * (r v)))
lemma Rpq1 {l c r} (h : RR l c r) (a : ℕ) : Rep II l 1 (Numerics.pq1 c a) (vq1 r a) := by
  have := (Rep.sum 7 fun v => (Rep.smul (Numerics.q2 a v) (h v)))
  --> this : Rep II l 1 (fun i => ∑ j ∈ Finset.range 7, Numerics.q2 a j * Numerics.pr c j i) (∑ j ∈ Finset.range 7, Numerics.q2 a j * r j)
  exact this
lemma Rp35 {l c r} (h : RR l c r) : Rep II l 4 (Numerics.p35 c ) ((vq r ) * (vq r )) := by
  have := (Rep.mul (d := 2) (e := 2) 4 (by decide) (Rpq h ) (Rpq h ))
  exact this
lemma Rp36 {l c r} (h : RR l c r) : Rep II l 4 (Numerics.p36 c ) ((vq r ) * (vq r )) := by
  have := (Rp35 h )
  --> this : Rep II l 4 (Numerics.p35 c) (vq r * vq r)
  exact this
lemma Rp37 {l c r} (h : RR l c r) : Rep II l 10 (Numerics.p37 c ) ((vN r 6) * (vN r 6)) := by
  have := (Rep.mul (d := 5) (e := 5) 10 (by decide) (RpN h 6) (RpN h 6))
  exact this
lemma Rp38 {l c r} (h : RR l c r) : Rep II l 10 (Numerics.p38 c ) ((vN r 6) * (vN r 6)) := by
  have := (Rp37 h )
  --> this : Rep II l 10 (Numerics.p37 c) (vN r 6 * vN r 6)
  exact this
lemma Rp39 {l c r} (h : RR l c r) (a : ℕ) : Rep II l 10 (Numerics.p39 c a) ((vN r a) * (vN r 6)) := by
  have := (Rep.mul (d := 5) (e := 5) 10 (by decide) (RpN h a) (RpN h 6))
  exact this
lemma Rp40 {l c r} (h : RR l c r) (a : ℕ) : Rep II l 10 (Numerics.p40 c a) ((vN r a) * (vN r 6)) := by
  have := (Rp39 h a)
  --> this : Rep II l 10 (Numerics.p39 c a) (vN r a * vN r 6)
  exact this
def vOm (r : ℕ → ℝ) (t : ℕ) (e : ℕ) (b : ℕ) : ℝ := (∑ u ∈ Finset.range 7, (∑ v ∈ Finset.range 7, ((Numerics.om t e b u v) * (vrr r u v))))
lemma RpOm {l c r} (h : RR l c r) (t : ℕ) (e : ℕ) (b : ℕ) : Rep II l 2 (Numerics.pOm c t e b) (vOm r t e b) := by
  have := (Rep.sum 7 fun u => (Rep.sum 7 fun v => (Rep.smul (Numerics.om t e b u v) (Rprr h u v))))
  --> this : Rep II l 2 (fun i => ∑ j ∈ Finset.range 7, ∑ j_1 ∈ Finset.range 7, Numerics.om t e b j j_1 * Numerics.prr c j j_1 i) (∑ j ∈ Finset.range 7, ∑ j_1 ∈ Finset.range 7, Numerics.om t e b j j_1 * vrr r j j_1)
  exact this
def vGa (r : ℕ → ℝ) (a : ℕ) (b : ℕ) : ℝ := (∑ u ∈ Finset.range 6, ((Numerics.gam a b u) * (vrr r u u)))
lemma RpGa {l c r} (h : RR l c r) (a : ℕ) (b : ℕ) : Rep II l 2 (Numerics.pGa c a b) (vGa r a b) := by
  have := (Rep.sum 6 fun u => (Rep.smul (Numerics.gam a b u) (Rprr h u u)))
  --> this : Rep II l 2 (fun i => ∑ j ∈ Finset.range 6, Numerics.gam a b j * Numerics.prr c j j i) (∑ j ∈ Finset.range 6, Numerics.gam a b j * vrr r j j)
  exact this
lemma Rp43 {l c r} (h : RR l c r) : Rep II l 4 (Numerics.p43 c ) ((vrr r 0 1) * (vrr r 2 3)) := by
  have := (Rep.mul (d := 2) (e := 2) 4 (by decide) (Rprr h 0 1) (Rprr h 2 3))
  exact this
lemma Rp44 {l c r} (h : RR l c r) : Rep II l 4 (Numerics.p44 c ) ((vrr r 0 1) * (vrr r 2 3)) := by
  have := (Rp43 h )
  exact this
lemma Rp45 {l c r} (h : RR l c r) : Rep II l 6 (Numerics.p45 c ) (((vrr r 0 1) * (vrr r 2 3)) * (vrr r 4 5)) := by
  have := (Rep.mul (d := 4) (e := 2) 6 (by decide) (Rp44 h ) (Rprr h 4 5))
  exact this
def vPi (r : ℕ → ℝ) : ℝ := (((vrr r 0 1) * (vrr r 2 3)) * (vrr r 4 5))
lemma RpPi {l c r} (h : RR l c r) : Rep II l 6 (Numerics.pPi c ) (vPi r ) := by
  have := (Rp45 h )
  --> this : Rep II l 6 (Numerics.p45 c) (vrr r 0 1 * vrr r 2 3 * vrr r 4 5)
  exact this
lemma Rp47 {l c r} (h : RR l c r) (a : ℕ) (b : ℕ) : Rep II l 4 (Numerics.p47 c a b) ((vOm r 0 a b) * (vOm r 1 a b)) := by
  have := (Rep.mul (d := 2) (e := 2) 4 (by decide) (RpOm h 0 a b) (RpOm h 1 a b))
  exact this
lemma Rp48 {l c r} (h : RR l c r) (a : ℕ) (b : ℕ) : Rep II l 4 (Numerics.p48 c a b) ((vOm r 0 a b) * (vOm r 1 a b)) := by
  have := (Rp47 h a b)
  exact this
lemma Rp49 {l c r} (h : RR l c r) (a : ℕ) (b : ℕ) : Rep II l 6 (Numerics.p49 c a b) (((vOm r 0 a b) * (vOm r 1 a b)) * (vOm r 2 a b)) := by
  have := (Rep.mul (d := 4) (e := 2) 6 (by decide) (Rp48 h a b) (RpOm h 2 a b))
  exact this
lemma Rp50 {l c r} (h : RR l c r) (a : ℕ) (b : ℕ) : Rep II l 6 (Numerics.p50 c a b) (((vOm r 0 a b) * (vOm r 1 a b)) * (vOm r 2 a b)) := by
  have := (Rp49 h a b)
  exact this
lemma Rp51 {l c r} (h : RR l c r) (a : ℕ) (b : ℕ) : Rep II l 8 (Numerics.p51 c a b) ((((vOm r 0 a b) * (vOm r 1 a b)) * (vOm r 2 a b)) * (vrr r a b)) := by
  have := (Rep.mul (d := 6) (e := 2) 8 (by decide) (Rp50 h a b) (Rprr h a b))
  exact this
def vE1 (r : ℕ → ℝ) (a : ℕ) (b : ℕ) : ℝ := ((((vOm r 0 a b) * (vOm r 1 a b)) * (vOm r 2 a b)) * (vrr r a b))
lemma RpE1 {l c r} (h : RR l c r) (a : ℕ) (b : ℕ) : Rep II l 8 (Numerics.pE1 c a b) (vE1 r a b) := by
  have := (Rp51 h a b)
  --> this : Rep II l 8 (Numerics.p51 c a b) (vOm r 0 a b * vOm r 1 a b * vOm r 2 a b * vrr r a b)
  exact this
lemma Rp53 {l c r} (h : RR l c r) (a : ℕ) (b : ℕ) : Rep II l 8 (Numerics.p53 c a b) ((vPi r ) * (vGa r a b)) := by
  have := (Rep.mul (d := 6) (e := 2) 8 (by decide) (RpPi h ) (RpGa h a b))
  exact this
def vE2 (r : ℕ → ℝ) (a : ℕ) (b : ℕ) : ℝ := ((vPi r ) * (vGa r a b))
lemma RpE2 {l c r} (h : RR l c r) (a : ℕ) (b : ℕ) : Rep II l 8 (Numerics.pE2 c a b) (vE2 r a b) := by
  have := (Rp53 h a b)
  exact this
lemma Rp55 {l c r} (h : RR l c r) (a : ℕ) : Rep II l 4 (Numerics.p55 c a) ((vOm r 0 6 a) * (vOm r 1 6 a)) := by
  have := (Rep.mul (d := 2) (e := 2) 4 (by decide) (RpOm h 0 6 a) (RpOm h 1 6 a))
  exact this
lemma Rp56 {l c r} (h : RR l c r) (a : ℕ) : Rep II l 4 (Numerics.p56 c a) ((vOm r 0 6 a) * (vOm r 1 6 a)) := by
  have := (Rp55 h a)
  exact this
lemma Rp57 {l c r} (h : RR l c r) (a : ℕ) : Rep II l 6 (Numerics.p57 c a) (((vOm r 0 6 a) * (vOm r 1 6 a)) * (vOm r 2 6 a)) := by
  have := (Rep.mul (d := 4) (e := 2) 6 (by decide) (Rp56 h a) (RpOm h 2 6 a))
  exact this
lemma Rp58 {l c r} (h : RR l c r) (a : ℕ) : Rep II l 6 (Numerics.p58 c a) (((vOm r 0 6 a) * (vOm r 1 6 a)) * (vOm r 2 6 a)) := by
  have := (Rp57 h a)
  exact this
lemma Rp59 {l c r} (h : RR l c r) (a : ℕ) : Rep II l 7 (Numerics.p59 c a) ((((vOm r 0 6 a) * (vOm r 1 6 a)) * (vOm r 2 6 a)) * (r a)) := by
  have := (Rep.mul (d := 6) (e := 1) 7 (by decide) (Rp58 h a) (h a))
  exact this
def vE3 (r : ℕ → ℝ) (a : ℕ) : ℝ := ((((vOm r 0 6 a) * (vOm r 1 6 a)) * (vOm r 2 6 a)) * (r a))
lemma RpE3 {l c r} (h : RR l c r) (a : ℕ) : Rep II l 7 (Numerics.pE3 c a) (vE3 r a) := by
  have := (Rp59 h a)
  --> this : Rep II l 7 (Numerics.p59 c a) (vOm r 0 6 a * vOm r 1 6 a * vOm r 2 6 a * r a)
  exact this
lemma Rp61 {l c r} (h : RR l c r) : Rep II l 7 (Numerics.p61 c ) ((vPi r ) * (r 6)) := by
  have := (Rep.mul (d := 6) (e := 1) 7 (by decide) (RpPi h ) (h 6))
  exact this
def vE4 (r : ℕ → ℝ) : ℝ := ((vPi r ) * (r 6))
lemma RpE4 {l c r} (h : RR l c r) : Rep II l 7 (Numerics.pE4 c ) (vE4 r ) := by
  have := (Rp61 h )
  --> this : Rep II l 7 (Numerics.p61 c) (vPi r * r 6)
  exact this
lemma Rp63 {l c r} (h : RR l c r) (a : ℕ) (b : ℕ) : Rep II l 10 (Numerics.p63 c a b) ((vdN r a b) * (vN r 6)) := by
  have := (Rep.mul (d := 5) (e := 5) 10 (by decide) (RpdN h a b) (RpN h 6))
  exact this
lemma Rp64 {l c r} (h : RR l c r) (b : ℕ) : Rep II l 5 (Numerics.p64 c b) ((vdN r 6 b) + (vN r b)) := by
  have := (Rep.add (RpdN h 6 b) (RpN h b))
  --> this : Rep II l 5 (fun i => Numerics.pdN c 6 b i + Numerics.pN c b i) (vdN r 6 b + vN r b)
  exact this
lemma Rp65 {l c r} (h : RR l c r) (a : ℕ) (b : ℕ) : Rep II l 10 (Numerics.p65 c a b) ((vN r a) * ((vdN r 6 b) + (vN r b))) := by
  have := (Rep.mul (d := 5) (e := 5) 10 (by decide) (RpN h a) (Rp64 h b))
  exact this
lemma Rp66 {l c r} (h : RR l c r) (a : ℕ) (b : ℕ) : Rep II l 10 (Numerics.p66 c a b) (((vdN r a b) * (vN r 6)) - ((vN r a) * ((vdN r 6 b) + (vN r b)))) := by
  have := (Rep.sub (Rp63 h a b) (Rp65 h a b))
  --> this : Rep II l 10 (fun i => Numerics.p63 c a b i - Numerics.p65 c a b i) (vdN r a b * vN r 6 - vN r a * (vdN r 6 b + vN r b))
  exact this
lemma Rp67 {l c r} (h : RR l c r) (a : ℕ) (b : ℕ) : Rep II l 4 (Numerics.p67 c a b) (((Numerics.kab a b) * ((vq r ) * (vq r ))) - ((Numerics.sab a b) * ((vrr r 6 6) * (vrr r 6 6)))) := by
  have := (Rep.sub (Rep.smul (Numerics.kab a b) (Rp36 h )) (Rep.smul (Numerics.sab a b) (Rp4 h )))
  --> this : Rep II l 4 (fun i => Numerics.kab a b * Numerics.p36 c i - Numerics.sab a b * Numerics.p4 c i) (Numerics.kab a b * (vq r * vq r) - Numerics.sab a b * (vrr r 6 6 * vrr r 6 6))
  exact this
lemma Rp68 {l c r} (h : RR l c r) (a : ℕ) (b : ℕ) : Rep II l 14 (Numerics.p68 c a b) ((((vdN r a b) * (vN r 6)) - ((vN r a) * ((vdN r 6 b) + (vN r b)))) * (((Numerics.kab a b) * ((vq r ) * (vq r ))) - ((Numerics.sab a b) * ((vrr r 6 6) * (vrr r 6 6))))) := by
  have := (Rep.mul (d := 10) (e := 4) 14 (by decide) (Rp66 h a b) (Rp67 h a b))
  exact this
lemma Rp69 {l c r} (h : RR l c r) (b : ℕ) : Rep II l 3 (Numerics.p69 c b) ((vq r ) * (vq1 r b)) := by
  have := (Rep.mul (d := 2) (e := 1) 3 (by decide) (Rpq h ) (Rpq1 h b))
  exact this
lemma Rp70 {l c r} (h : RR l c r) (b : ℕ) : Rep II l 3 (Numerics.p70 c b) ((vq r ) * (vq1 r b)) := by
  have := (Rp69 h b)
  --> this : Rep II l 3 (Numerics.p69 c b) (vq r * vq1 r b)
  exact this
lemma Rp71 {l c r} (h : RR l c r) (b : ℕ) : Rep II l 4 (Numerics.p71 c b) (((vq r ) * (vq1 r b)) * (r 6)) := by
  have := (Rep.mul (d := 3) (e := 1) 4 (by decide) (Rp70 h b) (h 6))
  exact this
lemma Rp72 {l c r} (h : RR l c r) (a : ℕ) (b : ℕ) : Rep II l 4 (Numerics.p72 c a b) ((Numerics.two ) * ((Numerics.kab a b) * (((vq r ) * (vq1 r b)) * (r 6)))) := by
  have := (Rep.smul (Numerics.two ) (Rep.smul (Numerics.kab a b) (Rp71 h b)))
  --> this : Rep II l 4 (fun i => Numerics.two * (Numerics.kab a b * Numerics.p71 c b i)) (Numerics.two * (Numerics.kab a b * (vq r * vq1 r b * r 6)))
  exact this
lemma Rp73 {l c r} (h : RR l c r) (a : ℕ) (b : ℕ) : Rep II l 14 (Numerics.p73 c a b) (((vN r a) * (vN r 6)) * ((Numerics.two ) * ((Numerics.kab a b) * (((vq r ) * (vq1 r b)) * (r 6))))) := by
  have := (Rep.mul (d := 10) (e := 4) 14 (by decide) (Rp40 h a) (Rp72 h a b))
  exact this
lemma Rp74 {l c r} (h : RR l c r) (a : ℕ) (b : ℕ) : Rep II l 2 (Numerics.p74 c a b) (((Numerics.sab a b) * ((Numerics.h2x a) * (((Numerics.dl a b) * (vrr r 6 6)) - ((Numerics.h2x b) * (vrr r a b))))) - ((Numerics.kab a b) * ((Numerics.q2 a b) * (vq r )))) := by
  have := (Rep.sub (Rep.smul (Numerics.sab a b) (Rep.smul (Numerics.h2x a) (Rep.sub (Rep.smul (Numerics.dl a b) (Rprr h 6 6)) (Rep.smul (Numerics.h2x b) (Rprr h a b))))) (Rep.smul (Numerics.kab a b) (Rep.smul (Numerics.q2 a b) (Rpq h ))))
  --> this : Rep II l 2 (fun i => Numerics.sab a b * (Numerics.h2x a * (Numerics.dl a b * Numerics.prr c 6 6 i - Numerics.h2x b * Numerics.prr c a b i)) - Numerics.kab a b * (Numerics.q2 a b * Numerics.pq c i)) (Numerics.sab a b * (Numerics.h2x a * (Numerics.dl a b * vrr r 6 6 - Numerics.h2x b * vrr r a b)) - Numerics.kab a b * (Numerics.q2 a b * vq r))
  exact this
lemma Rp75 {l c r} (h : RR l c r) (a : ℕ) (b : ℕ) : Rep II l 4 (Numerics.p75 c a b) ((((Numerics.sab a b) * ((Numerics.h2x a) * (((Numerics.dl a b) * (vrr r 6 6)) - ((Numerics.h2x b) * (vrr r a b))))) - ((Numerics.kab a b) * ((Numerics.q2 a b) * (vq r )))) * (vrr r 6 6)) := by
  have := (Rep.mul (d := 2) (e := 2) 4 (by decide) (Rp74 h a b) (Rprr h 6 6))
  exact this
lemma Rp76 {l c r} (h : RR l c r) (a : ℕ) (b : ℕ) : Rep II l 4 (Numerics.p76 c a b) ((((Numerics.sab a b) * ((Numerics.h2x a) * (((Numerics.dl a b) * (vrr r 6 6)) - ((Numerics.h2x b) * (vrr r a b))))) - ((Numerics.kab a b) * ((Numerics.q2 a b) * (vq r )))) * (vrr r 6 6)) := by
  have := (Rp75 h a b)
  exact this
lemma Rp77 {l c r} (h : RR l c r) (a : ℕ) (b : ℕ) : Rep II l 14 (Numerics.p77 c a b) (((vN r 6) * (vN r 6)) * ((((Numerics.sab a b) * ((Numerics.h2x a) * (((Numerics.dl a b) * (vrr r 6 6)) - ((Numerics.h2x b) * (vrr r a b))))) - ((Numerics.kab a b) * ((Numerics.q2 a b) * (vq r )))) * (vrr r 6 6))) := by
  have := (Rep.mul (d := 10) (e := 4) 14 (by decide) (Rp38 h ) (Rp76 h a b))
  exact this
def vT (r : ℕ → ℝ) (a : ℕ) (b : ℕ) : ℝ := ((((((vdN r a b) * (vN r 6)) - ((vN r a) * ((vdN r 6 b) + (vN r b)))) * (((Numerics.kab a b) * ((vq r ) * (vq r ))) - ((Numerics.sab a b) * ((vrr r 6 6) * (vrr r 6 6))))) + (((vN r a) * (vN r 6)) * ((Numerics.two ) * ((Numerics.kab a b) * (((vq r ) * (vq1 r b)) * (r 6)))))) + (((vN r 6) * (vN r 6)) * ((((Numerics.sab a b) * ((Numerics.h2x a) * (((Numerics.dl a b) * (vrr r 6 6)) - ((Numerics.h2x b) * (vrr r a b))))) - ((Numerics.kab a b) * ((Numerics.q2 a b) * (vq r )))) * (vrr r 6 6))))
lemma RpT {l c r} (h : RR l c r) (a : ℕ) (b : ℕ) : Rep II l 14 (Numerics.pT c a b) (vT r a b) := by
  have := (Rep.add (Rep.add (Rp68 h a b) (Rp73 h a b)) (Rp77 h a b))
  exact this
lemma Rp79 {l c r} (h : RR l c r) (a : ℕ) : Rep II l 4 (Numerics.p79 c a) ((Numerics.two ) * (((Numerics.kab a a) * ((vq r ) * (vq r ))) - ((Numerics.sab a a) * ((vrr r 6 6) * (vrr r 6 6))))) := by
  have := (Rep.smul (Numerics.two ) (Rep.sub (Rep.smul (Numerics.kab a a) (Rp36 h )) (Rep.smul (Numerics.sab a a) (Rp4 h ))))
  --> this : Rep II l 4 (fun i => Numerics.two * (Numerics.kab a a * Numerics.p36 c i - Numerics.sab a a * Numerics.p4 c i)) (Numerics.two * (Numerics.kab a a * (vq r * vq r) - Numerics.sab a a * (vrr r 6 6 * vrr r 6 6)))
  exact this
lemma Rp80 {l c r} (h : RR l c r) (a : ℕ) : Rep II l 14 (Numerics.p80 c a) (((vN r a) * (vN r 6)) * ((Numerics.two ) * (((Numerics.kab a a) * ((vq r ) * (vq r ))) - ((Numerics.sab a a) * ((vrr r 6 6) * (vrr r 6 6)))))) := by
  have := (Rep.mul (d := 10) (e := 4) 14 (by decide) (Rp40 h a) (Rp79 h a))
  exact this
lemma Rp81 {l c r} (h : RR l c r) (a : ℕ) : Rep II l 4 (Numerics.p81 c a) ((vrr r a 6) * (vrr r 6 6)) := by
  have := (Rep.mul (d := 2) (e := 2) 4 (by decide) (Rprr h a 6) (Rprr h 6 6))
  exact this
lemma Rp82 {l c r} (h : RR l c r) (a : ℕ) : Rep II l 3 (Numerics.p82 c a) ((vq r ) * (vq1 r a)) := by
  have := (Rep.mul (d := 2) (e := 1) 3 (by decide) (Rpq h ) (Rpq1 h a))
  exact this
lemma Rp83 {l c r} (h : RR l c r) (a : ℕ) : Rep II l 3 (Numerics.p83 c a) ((vq r ) * (vq1 r a)) := by
  have := (Rp82 h a)
  exact this
lemma Rp84 {l c r} (h : RR l c r) (a : ℕ) : Rep II l 4 (Numerics.p84 c a) (((vq r ) * (vq1 r a)) * (r 6)) := by
  have := (Rep.mul (d := 3) (e := 1) 4 (by decide) (Rp83 h a) (h 6))
  exact this
lemma Rp85 {l c r} (h : RR l c r) (a : ℕ) : Rep II l 4 (Numerics.p85 c a) (((Numerics.two ) * (((Numerics.sab a a) * ((Numerics.h2x a) * ((vrr r a 6) * (vrr r 6 6)))) - ((Numerics.kab a a) * (((vq r ) * (vq1 r a)) * (r 6))))) + ((Numerics.ch a) * ((vq r ) * (vq r )))) := by
  have := (Rep.add (Rep.smul (Numerics.two ) (Rep.sub (Rep.smul (Numerics.sab a a) (Rep.smul (Numerics.h2x a) (Rp81 h a))) (Rep.smul (Numerics.kab a a) (Rp84 h a)))) (Rep.smul (Numerics.ch a) (Rp36 h )))
  --> this : Rep II l 4 (fun i => Numerics.two * (Numerics.sab a a * (Numerics.h2x a * Numerics.p81 c a i) - Numerics.kab a a * Numerics.p84 c a i) + Numerics.ch a * Numerics.p36 c i) (Numerics.two * (Numerics.sab a a * (Numerics.h2x a * (vrr r a 6 * vrr r 6 6)) - Numerics.kab a a * (vq r * vq1 r a * r 6)) + Numerics.ch a * (vq r * vq r))
  exact this
lemma Rp86 {l c r} (h : RR l c r) (a : ℕ) : Rep II l 14 (Numerics.p86 c a) (((vN r 6) * (vN r 6)) * (((Numerics.two ) * (((Numerics.sab a a) * ((Numerics.h2x a) * ((vrr r a 6) * (vrr r 6 6)))) - ((Numerics.kab a a) * (((vq r ) * (vq1 r a)) * (r 6))))) + ((Numerics.ch a) * ((vq r ) * (vq r ))))) := by
  have := (Rep.mul (d := 10) (e := 4) 14 (by decide) (Rp38 h ) (Rp85 h a))
  exact this
def vU (r : ℕ → ℝ) (a : ℕ) : ℝ := ((((vN r a) * (vN r 6)) * ((Numerics.two ) * (((Numerics.kab a a) * ((vq r ) * (vq r ))) - ((Numerics.sab a a) * ((vrr r 6 6) * (vrr r 6 6)))))) + (((vN r 6) * (vN r 6)) * (((Numerics.two ) * (((Numerics.sab a a) * ((Numerics.h2x a) * ((vrr r a 6) * (vrr r 6 6)))) - ((Numerics.kab a a) * (((vq r ) * (vq1 r a)) * (r 6))))) + ((Numerics.ch a) * ((vq r ) * (vq r ))))))
lemma RpU {l c r} (h : RR l c r) (a : ℕ) : Rep II l 14 (Numerics.pU c a) (vU r a) := by
  have := (Rep.add (Rp80 h a) (Rp86 h a))
  --> this : Rep II l 14 (fun i => Numerics.p80 c a i + Numerics.p86 c a i) (vN r a * vN r 6 * (Numerics.two * (Numerics.kab a a * (vq r * vq r) - Numerics.sab a a * (vrr r 6 6 * vrr r 6 6))) + vN r 6 * vN r 6 * (Numerics.two * (Numerics.sab a a * (Numerics.h2x a * (vrr r a 6 * vrr r 6 6)) - Numerics.kab a a * (vq r * vq1 r a * r 6)) + Numerics.ch a * (vq r * vq r)))
  exact this
lemma Rp88 {l c r} (h : RR l c r) (a : ℕ) (b : ℕ) : Rep II l 16 (Numerics.p88 c a b) ((vT r a b) * (vOm r 0 a b)) := by
  have := (Rep.mul (d := 14) (e := 2) 16 (by decide) (RpT h a b) (RpOm h 0 a b))
  exact this
lemma Rp89 {l c r} (h : RR l c r) (a : ℕ) (b : ℕ) : Rep II l 16 (Numerics.p89 c a b) ((vT r a b) * (vOm r 0 a b)) := by
  have := (Rp88 h a b)
  exact this
lemma Rp90 {l c r} (h : RR l c r) (a : ℕ) (b : ℕ) : Rep II l 18 (Numerics.p90 c a b) (((vT r a b) * (vOm r 0 a b)) * (vOm r 1 a b)) := by
  have := (Rep.mul (d := 16) (e := 2) 18 (by decide) (Rp89 h a b) (RpOm h 1 a b))
  exact this
lemma Rp91 {l c r} (h : RR l c r) (a : ℕ) (b : ℕ) : Rep II l 18 (Numerics.p91 c a b) (((vT r a b) * (vOm r 0 a b)) * (vOm r 1 a b)) := by
  have := (Rp90 h a b)
  exact this
lemma Rp92 {l c r} (h : RR l c r) (a : ℕ) (b : ℕ) : Rep II l 20 (Numerics.p92 c a b) ((((vT r a b) * (vOm r 0 a b)) * (vOm r 1 a b)) * (vOm r 2 a b)) := …  -- left out, as it's much like another proof
lemma Rp93 {l c r} (h : RR l c r) (a : ℕ) : Rep II l 16 (Numerics.p93 c a) ((vU r a) * (vOm r 0 6 a)) := by
  have := (Rep.mul (d := 14) (e := 2) 16 (by decide) (RpU h a) (RpOm h 0 6 a))
  exact this
lemma Rp94 {l c r} (h : RR l c r) (a : ℕ) : Rep II l 16 (Numerics.p94 c a) ((vU r a) * (vOm r 0 6 a)) := by
  have := (Rp93 h a)
  exact this
lemma Rp95 {l c r} (h : RR l c r) (a : ℕ) : Rep II l 18 (Numerics.p95 c a) (((vU r a) * (vOm r 0 6 a)) * (vOm r 1 6 a)) := by
  have := (Rep.mul (d := 16) (e := 2) 18 (by decide) (Rp94 h a) (RpOm h 1 6 a))
  exact this
lemma Rp96 {l c r} (h : RR l c r) (a : ℕ) : Rep II l 18 (Numerics.p96 c a) (((vU r a) * (vOm r 0 6 a)) * (vOm r 1 6 a)) := by
  have := (Rp95 h a)
  --> this : Rep II l 18 (Numerics.p95 c a) (vU r a * vOm r 0 6 a * vOm r 1 6 a)
  exact this
lemma Rp97 {l c r} (h : RR l c r) (a : ℕ) : Rep II l 20 (Numerics.p97 c a) ((((vU r a) * (vOm r 0 6 a)) * (vOm r 1 6 a)) * (vOm r 2 6 a)) := by
  have := (Rep.mul (d := 18) (e := 2) 20 (by decide) (Rp96 h a) (RpOm h 2 6 a))
  exact this
lemma Rp98 {l c r} (h : RR l c r) : Rep II l 4 (Numerics.p98 c ) (((Numerics.om2 ) * ((vrr r 6 6) * (vrr r 6 6))) - ((Numerics.rho ) * ((vq r ) * (vq r )))) := by
  have := (Rep.sub (Rep.smul (Numerics.om2 ) (Rp4 h )) (Rep.smul (Numerics.rho ) (Rp36 h )))
  --> this : Rep II l 4 (fun i => Numerics.om2 * Numerics.p4 c i - Numerics.rho * Numerics.p36 c i) (Numerics.om2 * (vrr r 6 6 * vrr r 6 6) - Numerics.rho * (vq r * vq r))
  exact this
lemma Rp99 {l c r} (h : RR l c r) : Rep II l 14 (Numerics.p99 c ) (((vN r 6) * (vN r 6)) * (((Numerics.om2 ) * ((vrr r 6 6) * (vrr r 6 6))) - ((Numerics.rho ) * ((vq r ) * (vq r ))))) := by
  have := (Rep.mul (d := 10) (e := 4) 14 (by decide) (Rp38 h ) (Rp98 h ))
  exact this
lemma Rp100 {l c r} (h : RR l c r) : Rep II l 14 (Numerics.p100 c ) (((vN r 6) * (vN r 6)) * (((Numerics.om2 ) * ((vrr r 6 6) * (vrr r 6 6))) - ((Numerics.rho ) * ((vq r ) * (vq r ))))) := by
  have := (Rp99 h )
  exact this
lemma Rp101 {l c r} (h : RR l c r) : Rep II l 16 (Numerics.p101 c ) ((((vN r 6) * (vN r 6)) * (((Numerics.om2 ) * ((vrr r 6 6) * (vrr r 6 6))) - ((Numerics.rho ) * ((vq r ) * (vq r ))))) * (vrr r 0 1)) := by
  have := (Rep.mul (d := 14) (e := 2) 16 (by decide) (Rp100 h ) (Rprr h 0 1))
  exact this
lemma Rp102 {l c r} (h : RR l c r) : Rep II l 16 (Numerics.p102 c ) ((((vN r 6) * (vN r 6)) * (((Numerics.om2 ) * ((vrr r 6 6) * (vrr r 6 6))) - ((Numerics.rho ) * ((vq r ) * (vq r ))))) * (vrr r 0 1)) := by
  have := (Rp101 h )
  exact this
lemma Rp103 {l c r} (h : RR l c r) : Rep II l 18 (Numerics.p103 c ) (((((vN r 6) * (vN r 6)) * (((Numerics.om2 ) * ((vrr r 6 6) * (vrr r 6 6))) - ((Numerics.rho ) * ((vq r ) * (vq r ))))) * (vrr r 0 1)) * (vrr r 2 3)) := by
  have := (Rep.mul (d := 16) (e := 2) 18 (by decide) (Rp102 h ) (Rprr h 2 3))
  exact this
lemma Rp104 {l c r} (h : RR l c r) : Rep II l 18 (Numerics.p104 c ) (((((vN r 6) * (vN r 6)) * (((Numerics.om2 ) * ((vrr r 6 6) * (vrr r 6 6))) - ((Numerics.rho ) * ((vq r ) * (vq r ))))) * (vrr r 0 1)) * (vrr r 2 3)) := by
  have := (Rp103 h )
  --> this : Rep II l 18 (Numerics.p103 c) (vN r 6 * vN r 6 * (Numerics.om2 * (vrr r 6 6 * vrr r 6 6) - Numerics.rho * (vq r * vq r)) * vrr r 0 1 * vrr r 2 3)
  exact this
lemma Rp105 {l c r} (h : RR l c r) : Rep II l 20 (Numerics.p105 c ) ((((((vN r 6) * (vN r 6)) * (((Numerics.om2 ) * ((vrr r 6 6) * (vrr r 6 6))) - ((Numerics.rho ) * ((vq r ) * (vq r ))))) * (vrr r 0 1)) * (vrr r 2 3)) * (vrr r 4 5)) := by
  have := (Rep.mul (d := 18) (e := 2) 20 (by decide) (Rp104 h ) (Rprr h 4 5))
  exact this
def vP (r : ℕ → ℝ) : ℝ := (((∑ a ∈ Finset.range 6, (∑ b ∈ Finset.range 6, ((((vT r a b) * (vOm r 0 a b)) * (vOm r 1 a b)) * (vOm r 2 a b)))) + (∑ a ∈ Finset.range 6, ((((vU r a) * (vOm r 0 6 a)) * (vOm r 1 6 a)) * (vOm r 2 6 a)))) + ((((((vN r 6) * (vN r 6)) * (((Numerics.om2 ) * ((vrr r 6 6) * (vrr r 6 6))) - ((Numerics.rho ) * ((vq r ) * (vq r ))))) * (vrr r 0 1)) * (vrr r 2 3)) * (vrr r 4 5)))
lemma RpP {l c r} (h : RR l c r) : Rep II l 20 (Numerics.pP c ) (vP r ) := by
  have := (Rep.add (Rep.add (Rep.sum 6 fun a => (Rep.sum 6 fun b => (Rp92 h a b))) (Rep.sum 6 fun a => (Rp97 h a))) (Rp105 h ))
  exact this
lemma Rp107 {l c r} (h : RR l c r) : Rep II l 5 (Numerics.p107 c ) (((vrr r 6 6) * (vrr r 6 6)) * (r 6)) := by
  have := (Rep.mul (d := 4) (e := 1) 5 (by decide) (Rp4 h ) (h 6))
  exact this
def vPD (r : ℕ → ℝ) : ℝ := ((vN r 6) - ((Numerics.dlt ) * (((vrr r 6 6) * (vrr r 6 6)) * (r 6))))
lemma RpPD {l c r} (h : RR l c r) : Rep II l 5 (Numerics.pPD c ) (vPD r ) := by
  have := (Rep.sub (RpN h 6) (Rep.smul (Numerics.dlt ) (Rp107 h )))
  --> this : Rep II l 5 (fun i => Numerics.pN c 6 i - Numerics.dlt * Numerics.p107 c i) (vN r 6 - Numerics.dlt * (vrr r 6 6 * vrr r 6 6 * r 6))
  exact this
def vPQ (r : ℕ → ℝ) : ℝ := ((vq r ) - (vrr r 6 6))
lemma RpPQ {l c r} (h : RR l c r) : Rep II l 2 (Numerics.pPQ c ) (vPQ r ) := by
  have := (Rep.sub (Rpq h ) (Rprr h 6 6))
  --> this : Rep II l 2 (fun i => Numerics.pq c i - Numerics.prr c 6 6 i) (vq r - vrr r 6 6)
  exact this
end S
end
noncomputable section
namespace S
open Real Set Filter Topology Matrix
def rv (σ : ℝ) (x : X) (a : ℕ) : ℝ := if h : a < 6 then rs σ ⟨a, h⟩ x else 1
lemma rv6 (σ x) : rv σ x 6 = 1 := rfl
lemma rva (σ x) (a : Fin 6) : rv σ x a = rs σ a x := dif_pos a.2
lemma rv_tri {σ : ℝ} (s : 0 < σ) (x) : Tri (rv σ x) := by
  obtain ⟨y, rfl⟩ : ∃ y, (ce y).1 = x := ⟨ce.symm (x, 0), by simp⟩
  --> ⊢ Tri (rv σ (ce y).1)
  have e (a : Fin 6) : rv σ (ce y).1 a = σ * dist (y (![0,1,2,0,0,1] a)) (y (![3,3,3,1,2,2] a)) := by
    rw [rva, rs, rr, Q_oo, EuclideanSpace.dist_eq]; congr 2
    --> ⊢ ∑ k, (∑ i, W a i * (ce y).1.ofLp (i, k)) ^ 2 = ∑ i, dist ((y (![0, 1, 2, 0, 0, 1] a)).ofLp i) ((y (![3, 3, 3, 1, 2, 2] a)).ofLp i) ^ 2
    refine Finset.sum_congr rfl fun k _ => ?_
    --> k : Fin 3;  x✝ : k ∈ Finset.univ
    --> ⊢ … = dist ((y (![0, 1, 2, 0, 0, 1] a)).ofLp k) ((y (![3, 3, 3, 1, 2, 2] a)).ofLp k) ^ 2
    simp only [ce1, Real.dist_eq, sq_abs]
    --> ⊢ (∑ i, W a i * ((y (![0, 1, 2] i)).ofLp k - (y 3).ofLp k)) ^ 2 = ((y (![0, 1, 2, 0, 0, 1] a)).ofLp k - (y (![3, 3, 3, 1, 2, 2] a)).ofLp k) ^ 2
    fin_cases a <;> simp [W, Fin.sum_univ_three]
  have t (i j k) := mul_le_mul_of_nonneg_left (dist_triangle (y i) (y j) (y k)) s.le
  --> t : ∀ (i j k : Fin 4), σ * dist (y i) (y k) ≤ σ * (dist (y i) (y j) + dist (y j) (y k))
  have t2 (i j k) := mul_le_mul_of_nonneg_left (dist_triangle_left (y i) (y j) (y k)) s.le
  --> t2 : ∀ (i j k : Fin 4), σ * dist (y i) (y j) ≤ σ * (dist (y k) (y i) + dist (y k) (y j))
  have t3 (i j k) := mul_le_mul_of_nonneg_left (dist_triangle_right (y i) (y j) (y k)) s.le
  --> t3 : ∀ (i j k : Fin 4), σ * dist (y i) (y j) ≤ σ * (dist (y i) (y k) + dist (y j) (y k))
  simp only [mul_add] at t t2 t3
  --> t : ∀ (i j k : Fin 4), σ * dist (y i) (y k) ≤ σ * dist (y i) (y j) + σ * dist (y j) (y k)
  --> t2 : ∀ (i j k : Fin 4), σ * dist (y i) (y j) ≤ σ * dist (y k) (y i) + σ * dist (y k) (y j)
  --> t3 : ∀ (i j k : Fin 4), σ * dist (y i) (y j) ≤ σ * dist (y i) (y k) + σ * dist (y j) (y k)
  have e0 : rv σ (ce y).1 0 = σ * dist (y 0) (y 3) := e 0
  have e1 : rv σ (ce y).1 1 = σ * dist (y 1) (y 3) := e 1
  have e2 : rv σ (ce y).1 2 = σ * dist (y 2) (y 3) := e 2
  have e3 : rv σ (ce y).1 3 = σ * dist (y 0) (y 1) := e 3
  have e4 : rv σ (ce y).1 4 = σ * dist (y 0) (y 2) := e 4
  have e5 : rv σ (ce y).1 5 = σ * dist (y 1) (y 2) := e 5
  simp only [Tri, e0, e1, e2, e3, e4, e5]
  refine ⟨?_,?_,?_,?_,?_,?_,?_,?_,?_,?_,?_,?_⟩ <;> rw [add_comm] <;> simp only [t, t2, t3]
lemma nW (a : Fin 6) (j : Fin 3) : Numerics.W a j = W a j := by fin_cases a <;> fin_cases j <;> norm_num [Numerics.W, W]
lemma nDV (a : Fin 4) (j : Fin 3) : Numerics.DV a j = DV a j := by fin_cases a <;> fin_cases j <;> norm_num [Numerics.DV, DV]
lemma nch (a : Fin 6) : Numerics.ch a = ch a := by fin_cases a <;> norm_num [Numerics.ch, ch]
lemma nhh (a : Fin 6) : Numerics.h2x a = 2 * hh a := by fin_cases a <;> norm_num [Numerics.hh, Numerics.h2x, hh]
lemma nmm (a : Fin 4) : Numerics.mm a = mm a := by fin_cases a <;> norm_num [Numerics.mm, mm, ms]
lemma nsa (a : Fin 4) : Numerics.sa a = sa a := by fin_cases a <;> norm_num [Numerics.sa, sa]
lemma nka (a : Fin 4) : Numerics.ka a = ka a := by norm_num [Numerics.ka, ka, nmm]
lemma nkab (a b : Fin 6) : Numerics.kab a b = kab ka a b := by simp only [Numerics.kab, kab, si, Finset.sum_range, nW, nDV, nka]
lemma nsab (a b : Fin 6) : Numerics.sab a b = kab sa a b := by simp only [Numerics.sab, kab, si, Finset.sum_range, nW, nDV, nsa]
lemma ndl (a b : Fin 6) : Numerics.dl a b = if a = b then 1 else 0 := by simp [Numerics.dl, Fin.val_inj]
lemma nGa (σ x) (a b : Fin 6) : vGa (rv σ x) a b = Gam σ a b x := by
  simp only [vGa, vrr, Finset.sum_range, rva, ← sq, rs_sq, Gam, ee]
  --> ⊢ ∑ x_1, Numerics.gam ↑a ↑b ↑x_1 * ∑ x_2, (σ * ∑ x_3, W x_1 x_3 * x.ofLp (x_3, x_2)) ^ 2 = ∑ x_1, (σ * ∑ x_2, W a x_2 * x.ofLp (x_2, x_1)) * (σ * ∑ x_2, W b x_2 * x.ofLp (x_2, x_1))
  have w0 (a : Fin 6) : Numerics.W a 0 = W a 0 := nW a 0
  have w1 (a : Fin 6) : Numerics.W a 1 = W a 1 := nW a 1
  have w2 (a : Fin 6) : Numerics.W a 2 = W a 2 := nW a 2
  simp [Fin.sum_univ_six, Fin.sum_univ_three, Numerics.gam, Numerics.gw, w0, w1, w2]
  generalize W a = A; generalize W b = B
  --> A B : V3  ⊢ (long)
  simp [W]; ring
section
variable {σ : ℝ} {x : X} (s : 0 < σ) (u : UU x)
include s u
lemma Drv (a) : Dx σ x (rv σ · a) fun b => Numerics.dl a b := by
  by_cases h : a < 6
  --> h : a < 6
  · exact (Dx.r s u ⟨a, h⟩).cg (fun x => (rva σ x ⟨a, h⟩).symm) fun b => (ndl ⟨a, h⟩ b).symm
  --> h : ¬a < 6
  · exact (Dx.c 1).cg (fun x => by simp [rv, h]) fun b => by simp [Numerics.dl]; /-> b : Fin 6  ⊢ ¬a = ↑b -/ omega
lemma DN (e) : Dx σ x (fun x => vN (rv σ x) e) fun b => vdN (rv σ x) e b := by
  have d (j t) := Drv s u (Numerics.ID j t)
  --> d : ∀ (j t : ℕ), Dx σ x (fun x => rv σ x (Numerics.ID j t)) fun b => Numerics.dl (Numerics.ID j t) ↑b
  refine (Dx.sum (Finset.range 462) fun j => (Dx.c (Numerics.Z e j)).mul (((((d j 0).mul (d j 1)).mul (d j 2)).mul (d j 3)).mul (d j 4))).cg (fun x => rfl) fun b => Finset.sum_congr rfl fun j _ => ?_
  --> b : Fin 6;  j : ℕ;  x✝ : j ∈ Finset.range 462  ⊢ (long)
  simp only [vd4, vd3, vd2, vd1, vd0, vm3, vm2, vm1, vm0, rv6]; ring
lemma Dq1 (a) : Dx σ x (fun x => vq1 (rv σ x) a) fun b => Numerics.q2 a b :=
  (Dx.sum (Finset.range 7) fun j => (Dx.c (Numerics.q2 a j)).mul (Drv s u j)).cg (fun x => rfl) fun b => by
    --> ⊢ ∑ j ∈ Finset.range 7, (0 * rv σ x j + Numerics.q2 a j * Numerics.dl j ↑b) = Numerics.q2 a ↑b
    simp [Numerics.dl, show b.1 < 7 by omega]
lemma Dq : Dx σ x (fun x => vq (rv σ x)) fun b => vq1 (rv σ x) b :=
  (Dx.sum (Finset.range 7) fun i => Dx.sum (Finset.range 7) fun j => (Dx.c (Numerics.qc i j)).mul ((Drv s u i).mul (Drv s u j))).cg (fun x => rfl) fun b => by
    --> ⊢ ∑ j ∈ Finset.range 7, ∑ j_1 ∈ Finset.range 7, (0 * (rv σ x j * rv σ x j_1) + Numerics.qc j j_1 * (Numerics.dl j ↑b * rv σ x j_1 + rv σ x j * Numerics.dl j_1 ↑b)) = vq1 (rv σ x) ↑b
    simp [Numerics.dl, show b.1 < 7 by omega, mul_add, add_mul, Finset.sum_add_distrib, vq1, Numerics.q2]
end
variable [F0]
lemma cert (r : ℕ → ℝ) (r6 : ∀ a ≥ 6, r a = 1) (t : Tri r) : 1 ≤ vq r ∧ 0 < vN r 6 ∧ 0 ≤ vP r ∧ (∀ a < 6, ∀ b < 6, vE1 r a b = vE2 r a b) ∧ ∀ a < 6, vE3 r a = vE4 r := by
  have o := r6 6 le_rfl
  --> o : r 6 = 1
  obtain ⟨c, hc, l, l0, e⟩ := cover r o t
  --> c : ℕ;  hc : c < 3;  l : L7;  l0 : ∀ (k : Fin 7), 0 ≤ l k
  --> e : ∀ a < 7, ∑ k, ↑(Numerics.RC c a ↑k) * l k = r a
  have h : RR l c r := fun a => by
    --> a : ℕ  ⊢ Rep II l 1 (Numerics.pr c a) (r a)
    have : r a = r (min a 6) := by
      rcases le_total a 6 with h | h
      --> h : a ≤ 6
      · simp [h]
      --> h : 6 ≤ a
      · simp [h, r6]
    rw [this, ← e _ (by omega)]; /-> ⊢ Rep II l 1 (Numerics.pr c a) (∑ k, ↑(Numerics.RC c (min a 6) ↑k) * l k) -/ exact Rep.lin (I := II) fun k => (Numerics.RC c (min a 6) k : ℝ)
  obtain ⟨-, -, hx, hB, e1, e2, f1, f2, f3, -⟩ := F0.f
  --> hx : ∀ d < 21, ∀ a < 7, ∀ c < 7, a = c ∨ ∀ i < Numerics.M d, ∀ j < Numerics.ex d i a + 1, Numerics.ix d a c i j = Numerics.ix0 d a c i j
  --> hB : ∀ r < 21, ∀ j < r + 1, ↑(Numerics.BN r j) * 2.0 ^ r = 1048576 * ↑(r.choose j)
  --> e1 : ∀ c < 3, ∀ a < 6, ∀ b < 6, ∀ i < Numerics.M 8, Numerics.pE1 c a b i = Numerics.pE2 c a b i
  --> e2 : ∀ c < 3, ∀ a < 6, ∀ i < Numerics.M 7, Numerics.pE3 c a i = Numerics.pE4 c i
  --> f1 : ∀ c < 3, 0 < Numerics.SCL 2 c ∧ (∀ i < Numerics.M 2, ↑(Numerics.FD (Numerics.OFF 2 c + i)) - ↑Numerics.OO ≤ (∏ k ∈ Finset.range 7, ↑(Numerics.ex 2 i k).factorial) * (Numerics.SCL 2 c * Numerics.pPQ c i)) ∧ ∀ j < 256, Numerics.tree 2 (Numerics.OFF 2 c) (Numerics.ROOT 2 c) (j + 255) = 0
  --> f2 : ∀ c < 3, 0 < Numerics.SCL 5 c ∧ (∀ i < Numerics.M 5, ↑(Numerics.FD (Numerics.OFF 5 c + i)) - ↑Numerics.OO ≤ (∏ k ∈ Finset.range 7, ↑(Numerics.ex 5 i k).factorial) * (Numerics.SCL 5 c * Numerics.pPD c i)) ∧ ∀ j < 256, Numerics.tree 5 (Numerics.OFF 5 c) (Numerics.ROOT 5 c) (j + 255) = 0
  --> f3 : ∀ c < 3, 0 < Numerics.SCL 20 c ∧ (∀ i < Numerics.M 20, ↑(Numerics.FD (Numerics.OFF 20 c + i)) - ↑Numerics.OO ≤ (∏ k ∈ Finset.range 7, ↑(Numerics.ex 20 i k).factorial) * (Numerics.SCL 20 c * Numerics.pP c i)) ∧ ∀ j < 256, Numerics.tree 20 (Numerics.OFF 20 c) (Numerics.ROOT 20 c) (j + 255) = 0
  have P {d} (hd : d < 21) {o n} (h : ∀ j < 256, Numerics.tree d o n (j + 255) = 0) : Pos II Numerics.OO d fun i => Numerics.FD (o + i) :=
    Ck_pos (TA := Numerics.TA) (TC := Numerics.TC) (RT := Numerics.RT) hd (shok (I := II) (B := Numerics.BN) (ix := Numerics.ix d) hd _ (fun r hr j hj => by have := hB r hr j hj; norm_num at this ⊢; exact this) (hx d hd))
      (fun n => Nat.mod_lt _ (by simp)) (fun n => Nat.mod_lt _ (by simp)) 41 _ n 8 fun j hj => (tree_eq d o n _).symm.trans (h j hj)
  have a := (RpPQ h).pos (by simp) l0 (P (by simp) (f1 c hc).2.2) (by exact_mod_cast (f1 c hc).1) (f1 c hc).2.1
  --> a : 0 ≤ vPQ r
  have b := (RpPD h).pos (by simp) l0 (P (by simp) (f2 c hc).2.2) (by exact_mod_cast (f2 c hc).1) (f2 c hc).2.1
  --> b : 0 ≤ vPD r
  have d := (RpP h).pos (by simp) l0 (P (by simp) (f3 c hc).2.2) (by exact_mod_cast (f3 c hc).1) (f3 c hc).2.1
  --> d : 0 ≤ vP r
  refine ⟨by simpa [vPQ, vrr, o] using a, ?_, d, fun a ha b hb => Rep.eq (I := II) (by simp) (e1 c hc a ha b hb) (RpE1 h a b) (RpE2 h a b), fun a ha => Rep.eq (I := II) (by simp) (e2 c hc a ha) (RpE3 h a) (RpE4 h)⟩
  --> ⊢ 0 < vN r 6
  norm_num [vPD, vrr, o, Numerics.dlt] at b; /-> b : 1 / 1024 ≤ vN r 6 -/ linarith
lemma gapF {σ : ℝ} (s : 0 < σ) : ∃ L : SW →ₗ[ℝ] ℝ, ∀ w : SW, Ev w → VI w → L w = 0 → 0 ≤ En (fun i => ka i / σ) (σ * Numerics.rho) w := by
  have C (x) := cert (rv σ x) (fun a h => dif_neg (by omega)) (rv_tri s x)
  --> C : ∀ (x : X), 1 ≤ vq (rv σ x) ∧ 0 < vN (rv σ x) 6 ∧ 0 ≤ vP (rv σ x) ∧ (∀ a < 6, ∀ b < 6, vE1 (rv σ x) a b = vE2 (rv σ x) a b) ∧ ∀ a < 6, vE3 (rv σ x) a = vE4 (rv σ x)
  refine gapC s (q := fun x => vq (rv σ x)) ?_ (fun x => ?_) (fun x => (C x).1) (fun x u => Dq s u) (fun x u a => Dq1 s u a) (fun x u a => (DN s u a).div (DN s u 6) (C x).2.1.ne') fun x u => ?_
  --> ⊢ Continuous fun x => vq (rv σ x)
  · have this (a) : Continuous fun x => rv σ x a := by
      by_cases h : a < 6 <;> simp only [rv, h, dite_true, dite_false, rs, rr] <;> fun_prop
    simp only [vq, vrr]; /-> ⊢ Continuous fun x => ∑ u ∈ Finset.range 7, ∑ v ∈ Finset.range 7, Numerics.qc u v * (rv σ x u * rv σ x v) -/ fun_prop
  --> x : X  ⊢ (fun x => vq (rv σ x)) (-x) = (fun x => vq (rv σ x)) x
  · refine congrArg vq (funext fun a => ?_); /-> a : ℕ  ⊢ rv σ (-x) a = rv σ x a -/ simp only [rv, rs, rr, Q_neg]
  --> x : X;  u : UU x  ⊢ (long)
  obtain ⟨-, D, P, e1, e2⟩ := C x
  --> D : 0 < vN (rv σ x) 6;  P : 0 ≤ vP (rv σ x)
  --> e1 : ∀ a < 6, ∀ b < 6, vE1 (rv σ x) a b = vE2 (rv σ x) a b
  --> e2 : ∀ a < 6, vE3 (rv σ x) a = vE4 (rv σ x)  ⊢ (long)
  have r0 := rs_pos s u
  --> r0 : ∀ (a : Fin 6), 0 < rs σ a x  ⊢ (long)
  have p0 : 0 < vPi (rv σ x) := mul_pos (mul_pos (mul_pos (r0 0) (r0 1)) (mul_pos (r0 2) (r0 3))) (mul_pos (r0 4) (r0 5))
  refine nonneg_of_mul_nonneg_right (P.trans_eq ?_) (mul_pos p0 (mul_pos D D))
  have as (a b c d : ℝ) : a * b * c * d = a * (b * c * d) := by ring
  rw [mul_add, mul_add, Finset.mul_sum, Finset.mul_sum, vP]
  simp only [Finset.sum_range]
  refine congrArg₂ _ (congrArg₂ _ (Finset.sum_congr rfl fun a _ => ?_) (Finset.sum_congr rfl fun a _ => ?_)) ?_
  --> a : Fin 6;  x✝ : a ∈ Finset.univ  ⊢ (long)
  · rw [Finset.mul_sum]; refine Finset.sum_congr rfl fun b _ => ?_
    --> b : Fin 6;  x✝ : b ∈ Finset.univ  ⊢ (long)
    have e := e1 a a.2 b b.2
    --> e : vE1 (rv σ x) ↑a ↑b = vE2 (rv σ x) ↑a ↑b  ⊢ (long)
    rw [vE1, vE2, vrr, rva, rva, nGa] at e
    --> e : vOm (rv σ x) 0 ↑a ↑b * vOm (rv σ x) 1 ↑a ↑b * vOm (rv σ x) 2 ↑a ↑b * (rs σ a x * rs σ b x) = vPi (rv σ x) * Gam σ a b x
    --> ⊢ (long)
    rw [as, eq_div_of_mul_eq (mul_pos (r0 a) (r0 b)).ne' e]
    simp only [vT, vrr, rv6, rva, nkab, nsab, nhh, ← ndl, Numerics.two]; push_cast
    field_simp; ring
  --> a : Fin 6;  x✝ : a ∈ Finset.univ
  --> ⊢ vU (rv σ x) ↑a * vOm (rv σ x) 0 6 ↑a * vOm (rv σ x) 1 6 ↑a * vOm (rv σ x) 2 6 ↑a = vPi (rv σ x) * (vN (rv σ x) 6 * vN (rv σ x) 6) * ((2 * kab ka a a * (vq (rv σ x) ^ 2 * (vN (rv σ x) ↑a / vN (rv σ x) 6) - vq (rv σ x) * vq1 (rv σ x) ↑a) + 2 * kab sa a a * (2 * hh a * rs σ a x - vN (rv σ x) ↑a / vN (rv σ x) 6) + vq (rv σ x) ^ 2 * ch a) / rs σ a x)
  · have e := e2 a a.2
    --> e : vE3 (rv σ x) ↑a = vE4 (rv σ x)
    rw [vE3, vE4, rva] at e
    --> e : vOm (rv σ x) 0 6 ↑a * vOm (rv σ x) 1 6 ↑a * vOm (rv σ x) 2 6 ↑a * rs σ a x = vPi (rv σ x) * rv σ x 6
    rw [as, eq_div_of_mul_eq (r0 a).ne' e]
    --> ⊢ vU (rv σ x) ↑a * (vPi (rv σ x) * rv σ x 6 / rs σ a x) = …
    simp only [vU, vrr, rv6, rva, nkab, nsab, nhh, nch, Numerics.two]; push_cast
    --> ⊢ (vN (rv σ x) ↑a * vN (rv σ x) 6 * (2 * (kab ka a a * (vq (rv σ x) * vq (rv σ x)) - kab sa a a * (1 * 1 * (1 * 1)))) + vN (rv σ x) 6 * vN (rv σ x) 6 * (2 * (kab sa a a * (2 * hh a * (rs σ a x * 1 * (1 * 1))) - kab ka a a * (vq (rv σ x) * vq1 (rv σ x) ↑a * 1)) + ch a * (vq (rv σ x) * vq (rv σ x)))) * (vPi (rv σ x) * 1 / rs σ a x) = …
    field_simp; ring
  --> ⊢ vN (rv σ x) 6 * vN (rv σ x) 6 * (Numerics.om2 * (vrr (rv σ x) 6 6 * vrr (rv σ x) 6 6) - Numerics.rho * (vq (rv σ x) * vq (rv σ x))) * vrr (rv σ x) 0 1 * vrr (rv σ x) 2 3 * vrr (rv σ x) 4 5 = vPi (rv σ x) * (vN (rv σ x) 6 * vN (rv σ x) 6) * (0.292 - Numerics.rho * vq (rv σ x) ^ 2)
  · simp only [vPi, vrr, rv6, Numerics.om2]; /-> ⊢ vN (rv σ x) 6 * vN (rv σ x) 6 * (0.292 * (1 * 1 * (1 * 1)) - …) * (rv σ x 0 * rv σ x 1) * (rv σ x 2 * rv σ x 3) * (rv σ x 4 * rv σ x 5) = rv σ x 0 * rv σ x 1 * (rv σ x 2 * rv σ x 3) * (rv σ x 4 * rv σ x 5) * (vN (rv σ x) 6 * vN (rv σ x) 6) * … -/ ring
end S
end
noncomputable section
namespace S
open Real Set Filter Topology Matrix
def sv (B D : M3) (a : Fin 6) : ℝ := bf B (W a) (W a) - (D *ᵥ (B *ᵥ W a)) ⬝ᵥ (B *ᵥ W a)
lemma bf_ss (D : M3) (s t : ℝ) (v w) : bf D (s • v) (t • w) = s * t * bf D v w := by
  simp only [bf, mulVec_smul, smul_dotProduct, dotProduct_smul, smul_eq_mul]; ring
lemma sv_eq {B : M3} (h : B.PosDef) (D a) : 1 - bf D (vv B (W a)) (vv B (W a)) = sv B D a / bf B (W a) (W a) := by
  have p := bf_pos h (W0 a)
  --> p : 0 < bf B (W a) (W a)
  rw [vv, bf_ss, ← mul_inv, mul_self_sqrt p.le, sv, dotProduct_comm, ← bf]; /-> ⊢ 1 - (bf B (W a) (W a))⁻¹ * bf D (B *ᵥ W a) (B *ᵥ W a) = (bf B (W a) (W a) - bf D (B *ᵥ W a) (B *ᵥ W a)) / bf B (W a) (W a) -/ field_simp
lemma zf_eq {B : M3} (h : B.PosDef) (D a) : zf D (vv B (W a)) = √(bf B (W a) (W a)) / √(sv B D a) := by
  rw [zf, sv_eq h, sqrt_div' _ (bf_pos h (W0 a)).le, one_div_div]
lemma sv_pos {B R C : M3} (h : B.PosDef) (r : R.PosDef) (e : C = B + R) (a) : 0 < sv B C⁻¹ a := by
  have := sub_pos.2 (lt1 h r (W0 a) e)
  --> this : 0 < 1 - bf C⁻¹ (vv B (W a)) (vv B (W a))
  rwa [sv_eq h, div_pos_iff_of_pos_right (bf_pos h (W0 a))] at this
lemma asq_eq (q) {s : ℝ} (h : 0 < s) : Numerics.asq q (s^2) = asn (q / s) / s := by
  obtain ⟨r, rfl⟩ : ∃ r, q = r * s := ⟨q/s, by field_simp⟩
  --> ⊢ Numerics.asq (r * s) (s ^ 2) = asn (r * s / s) / s
  have e : √(s^2 - r*s*(r*s)) = √(1-r^2) * s := by
    rw [show s^2 - r*s*(r*s) = (1-r^2)*s^2 by ring, sqrt_mul' _ (sq_nonneg s), sqrt_sq h.le]
  by_cases z : r = 0
  --> z : r = 0
  · simp [Numerics.asq, z, asn, h, h.le]
  --> z : ¬r = 0
  simp only [Numerics.asq, e, mul_div_cancel_right₀ _ h.ne', asn, if_neg z, if_pos (mul_self_pos.2 (mul_ne_zero z h.ne')), abs_mul, abs_of_pos h, mul_div_mul_right _ _ h.ne', ← div_div]
  --> ⊢ (if r * s * (r * s) < s ^ 2 - r * s * (r * s) then arctan (r / √(1 - r ^ 2)) / r / s else (Numerics.hpi - arctan (√(1 - r ^ 2) / |r|)) / |r| / s) = arcsin r / r / s
  split_ifs with k
  --> k : r * s * (r * s) < s ^ 2 - r * s * (r * s)  ⊢ arctan (r / √(1 - r ^ 2)) / r / s = arcsin r / r / s
  · have : r^2 < 1 := by by_contra! c; /-> c : 1 ≤ r ^ 2  ⊢ False -/ nlinarith [mul_le_mul_of_nonneg_right c (sq_nonneg s), sq_nonneg s]
    rw [arcsin_eq_arctan (abs_lt.1 ((sq_lt_one_iff_abs_lt_one r).1 this))]
  --> k : ¬r * s * (r * s) < s ^ 2 - r * s * (r * s)
  --> ⊢ (Numerics.hpi - arctan (√(1 - r ^ 2) / |r|)) / |r| / s = arcsin r / r / s
  · rw [← sq_abs r, ← arccos_eq_arctan (abs_pos.2 z), Numerics.hpi, ← arcsin_eq_pi_div_two_sub_arccos]
    --> ⊢ arcsin |r| / |r| / s = arcsin r / r / s
    rcases abs_choice r with c | c <;> simp [c]
lemma pH_eq {B : M3} (h : B.PosDef) (G l D) : pH G l B D = 3/2 * (D*G).trace - l + Numerics.spi * ∑ a, ch a * (2 / √(sv B D a)) := by
  rw [pH, Finset.mul_sum]; congr 1; refine Finset.sum_congr rfl fun a _ => ?_
  --> a : Fin 6;  x✝ : a ∈ Finset.univ
  --> ⊢ zc B a * zf D (vv B (W a)) = Numerics.spi * (ch a * (2 / √(sv B D a)))
  have p := sqrt_pos.2 (bf_pos h (W0 a))
  --> p : 0 < √(bf B (W a) (W a))
  rw [zf_eq h, zc, Numerics.spi]; /-> ⊢ ch a * (2 / √π / √(bf B (W a) (W a))) * (√(bf B (W a) (W a)) / √(sv B D a)) = 1 / √π * (ch a * (2 / √(sv B D a))) -/ field_simp
def xv (G : M3) (h : ℝ) (B D : M3) (a : Fin 6) : ℝ := (h + h + bf G (D *ᵥ (B *ᵥ W a)) (D *ᵥ (B *ᵥ W a)) / sv B D a) / √(sv B D a)
lemma pX_eq {B D : M3} (h : B.PosDef) (s : ∀ a, 0 < sv B D a) (G l) : pX G l B D = Numerics.spi * ∑ a, ch a * xv G (3/2 * (D*G).trace - l) B D a := by
  rw [pX, Finset.mul_sum]; refine Finset.sum_congr rfl fun a _ => ?_
  --> a : Fin 6;  x✝ : a ∈ Finset.univ
  --> ⊢ zc B a * ((3 / 2 * (D * G).trace - l) * zf D (vv B (W a)) + bf G (D *ᵥ vv B (W a)) (D *ᵥ vv B (W a)) / 2 * zf D (vv B (W a)) ^ 3) = Numerics.spi * (ch a * …)
  have p := sqrt_pos.2 (bf_pos h (W0 a))
  --> p : 0 < √(bf B (W a) (W a))
  rw [zf_eq h, zc, Numerics.spi, xv, vv, mulVec_smul, bf_ss]
  --> ⊢ ch a * (2 / √π / √(bf B (W a) (W a))) * ((3 / 2 * (D * G).trace - l) * (√(bf B (W a) (W a)) / √(sv B D a)) + (√(bf B (W a) (W a)))⁻¹ * (√(bf B (W a) (W a)))⁻¹ * bf G (D *ᵥ B *ᵥ W a) (D *ᵥ B *ᵥ W a) / 2 * (√(bf B (W a) (W a)) / √(sv B D a)) ^ 3) = 1 / √π * (ch a * ((3 / 2 * (D * G).trace - l + (3 / 2 * (D * G).trace - l) + bf G (D *ᵥ B *ᵥ W a) (D *ᵥ B *ᵥ W a) / sv B D a) / √(sv B D a)))
  have q := sqrt_pos.2 (s a)
  --> q : 0 < √(sv B D a)
  have e := sq_sqrt (s a).le
  --> e : √(sv B D a) ^ 2 = sv B D a
  generalize √(sv B D a) = t at *
  --> t : ℝ;  q : 0 < t;  e : t ^ 2 = sv B D a
  --> ⊢ … * ((3 / 2 * (D * G).trace - l) * (√(bf B (W a) (W a)) / t) + … * (√(bf B (W a) (W a)) / t) ^ 3) = 1 / √π * (ch a * (… / t))
  rw [← e]; field_simp; /-> ⊢ ch a * 2 * ((3 * (D * G).trace - 2 * l) * t ^ 2 + …) = ch a * ((3 * (D * G).trace - 2 * l) * t ^ 2 * (1 + 1) + 2 * …) -/ ring
lemma pR_eq {B C D : M3} (h : B.PosDef) (k : C.PosDef) (s : ∀ a, 0 < sv B D a) (t : ∀ a, 0 < sv C D a) (G l) : pR G l B C D = (3/2 * (D*G).trace - l)^2 + 3/2 * (D*G*(D*G)).trace + Numerics.spi * ∑ a, ch a * (xv G (3/2 * (D*G).trace - l) B D a + xv G (3/2 * (D*G).trace - l) C D a + 4 * Numerics.spi * ∑ b, ch b * Numerics.asq ((D *ᵥ (B *ᵥ W a)) ⬝ᵥ (C *ᵥ W b)) (sv B D a * sv C D b)) ∨ ¬ D.PosSemidef := by
  refine or_iff_not_imp_right.2 fun d => ?_
  --> d : ¬¬PosSemidef D
  --> ⊢ pR G l B C D = (3 / 2 * (D * G).trace - l) ^ 2 + 3 / 2 * (D * G * (D * G)).trace + Numerics.spi * ∑ a, ch a * (xv G (3 / 2 * (D * G).trace - l) B D a + xv G (3 / 2 * (D * G).trace - l) C D a + 4 * Numerics.spi * ∑ b, ch b * Numerics.asq (D *ᵥ B *ᵥ W a ⬝ᵥ C *ᵥ W b) (sv B D a * sv C D b))
  rw [pR, pX_eq h s, pX_eq k t]
  --> ⊢ … + Numerics.spi * ∑ a, ch a * … + Numerics.spi * ∑ a, ch a * … + ∑ a, ∑ b, zc B a * zc C b * (zf D (vv B (W a)) * zf D (vv C (W b)) * asn (bf D (vv B (W a)) (vv C (W b)) * (zf D (vv B (W a)) * zf D (vv C (W b))))) = (3 / 2 * (D * G).trace - l) ^ 2 + 3 / 2 * (D * G * (D * G)).trace + Numerics.spi * ∑ a, ch a * (xv G (3 / 2 * (D * G).trace - l) B D a + xv G (3 / 2 * (D * G).trace - l) C D a + …)
  simp only [mul_add, Finset.sum_add_distrib, add_assoc]; congr 4
  --> ⊢ … = Numerics.spi * ∑ x, ch x * (4 * Numerics.spi * ∑ b, ch b * Numerics.asq (D *ᵥ B *ᵥ W x ⬝ᵥ C *ᵥ W b) (sv B D x * sv C D b))
  simp only [Finset.mul_sum]
  --> ⊢ … = ∑ x, ∑ i, Numerics.spi * (ch x * (4 * Numerics.spi * (ch i * Numerics.asq (D *ᵥ B *ᵥ W x ⬝ᵥ C *ᵥ W i) (sv B D x * sv C D i))))
  refine Finset.sum_congr rfl fun a _ => Finset.sum_congr rfl fun b _ => ?_
  --> a : Fin 6;  x✝¹ : a ∈ Finset.univ;  b : Fin 6;  x✝ : b ∈ Finset.univ
  --> ⊢ … = Numerics.spi * (ch a * (4 * Numerics.spi * (ch b * Numerics.asq (D *ᵥ B *ᵥ W a ⬝ᵥ C *ᵥ W b) (sv B D a * sv C D b))))
  have p := sqrt_pos.2 (bf_pos h (W0 a))
  --> p : 0 < √(bf B (W a) (W a))
  have p' := sqrt_pos.2 (bf_pos k (W0 b))
  --> p' : 0 < √(bf C (W b) (W b))
  have q := sqrt_pos.2 (s a)
  --> q : 0 < √(sv B D a)
  have q' := sqrt_pos.2 (t b)
  --> q' : 0 < √(sv C D b)
  rw [show sv B D a * sv C D b = (√(sv B D a) * √(sv C D b))^2 by rw [mul_pow, sq_sqrt (s a).le, sq_sqrt (t b).le], asq_eq _ (mul_pos q q'), zf_eq h, zf_eq k, zc, zc, Numerics.spi, vv, vv, bf_ss, dotProduct_comm, ← bf, bf_sy (not_not.1 d) (C *ᵥ W b)]
  field_simp; /-> ⊢ ch a * 2 ^ 2 * ch b * asn (bf D (B *ᵥ W a) (C *ᵥ W b) / (√(sv B D a) * √(sv C D b))) = ch a * ch b * asn (bf D (B *ᵥ W a) (C *ᵥ W b) / (√(sv B D a) * √(sv C D b))) * 4 -/ ring
def Bm (i : ℕ) : M3 := of fun a b => Numerics.tB i a b
def sm (a b c d e f : ℝ) : M3 := !![a,b,c;b,d,e;c,e,f]
lemma nU (i) (a : Fin 6) (k : Fin 3) : Numerics.tU i a k = (Bm i *ᵥ W a) k := by
  simp only [Numerics.tU, Finset.sum_range, nW]; /-> ⊢ ∑ x, Numerics.tB i ↑k ↑x * W a x = (Bm i *ᵥ W a) k -/ rfl
lemma ntb (i) (a : Fin 6) : Numerics.tb i a = bf (Bm i) (W a) (W a) := by
  simp only [Numerics.tb, Finset.sum_range, nW, nU]; /-> ⊢ ∑ x, W a x * (Bm i *ᵥ W a) x = bf (Bm i) (W a) (W a) -/ rfl
lemma dotU (i) (a : Fin 6) {y : ℕ → ℝ} {v : V3} (h : ∀ k : Fin 3, y k = v k) : y 0 * Numerics.tU i a 0 + y 1 * Numerics.tU i a 1 + y 2 * Numerics.tU i a 2 = v ⬝ᵥ (Bm i *ᵥ W a) := by
  simp only [dotProduct, ← h, ← nU, Fin.sum_univ_three]; /-> ⊢ … = y ↑0 * Numerics.tU i ↑a ↑0 + y ↑1 * Numerics.tU i ↑a ↑1 + y ↑2 * Numerics.tU i ↑a ↑2 -/ rfl
lemma Ud (i k) : Numerics.tU i 3 k = Numerics.tU i 0 k - Numerics.tU i 1 k ∧ Numerics.tU i 4 k = Numerics.tU i 0 k - Numerics.tU i 2 k ∧ Numerics.tU i 5 k = Numerics.tU i 1 k - Numerics.tU i 2 k := by
  norm_num [Numerics.tU, Finset.sum_range_succ, Numerics.W, sub_eq_add_neg]
lemma chs {f : ℕ → ℝ} {g : Fin 6 → ℝ} (h : ∀ a : Fin 6, f a = g a) : f 0 - f 1 - f 2 - f 3 - f 4 + f 5 = ∑ a, ch a * g a := by
  simp [← h, Fin.sum_univ_six, ch, sub_eq_add_neg]
open Numerics (g0 g1 g2 g3 elo eup nb nt tt tw tc eH eR eS)
lemma g21 : g2 = g1 := by norm_num [g2, g1, Numerics.mm]
lemma Gm : GM mm = sm (g0+g3) g3 g3 (g1+g3) g3 (g1+g3) := by
  ext a b; /-> a b : Fin 3  ⊢ GM mm a b = sm (g0 + g3) g3 g3 (g1 + g3) g3 (g1 + g3) a b -/ fin_cases a <;> fin_cases b <;> simp [GM, Fin.sum_univ_four, oo, DV, sm, mm, ms, g0, g1, g3, Numerics.mm] <;> norm_num
lemma ngq {y : ℕ → ℝ} {v : V3} (h : ∀ k : Fin 3, y k = v k) : Numerics.gq (y 0) (y 1) (y 2) = bf (GM mm) v v := by
  simp [Gm, sm, bf, mulVec, dotProduct, Fin.sum_univ_three, ← h, Numerics.gq]; /-> ⊢ g0 * (y 0 * y 0) + g1 * (y 1 * y 1 + y 2 * y 2) + g3 * ((y 0 + y 1 + y 2) * (y 0 + y 1 + y 2)) = y 0 * ((g0 + g3) * y 0 + g3 * y 1 + g3 * y 2) + y 1 * (g3 * y 0 + (g1 + g3) * y 1 + g3 * y 2) + y 2 * (g3 * y 0 + g3 * y 1 + (g1 + g3) * y 2) -/ ring
lemma DU (D : M3) (i a k) : (D *ᵥ (Bm i *ᵥ W a)) k = D k 0 * Numerics.tU i a 0 + D k 1 * Numerics.tU i a 1 + D k 2 * Numerics.tU i a 2 := by
  rw [mulVec]; simp only [dotProduct, ← nU, Fin.sum_univ_three]; /-> ⊢ D k 0 * Numerics.tU i ↑a ↑0 + D k 1 * Numerics.tU i ↑a ↑1 + D k 2 * Numerics.tU i ↑a ↑2 = … -/ rfl
lemma nkH (i j A B C D E F) (p : (Bm i).PosDef) : Numerics.kH i j A B C D E F = pH (GM mm) elo (Bm i) (sm A B C D E F) := by
  rw [pH_eq p]; unfold Numerics.kH
  extract_lets e y s r0 r1 r2 x0 x1 x2 h f
  --> e y : ℕ → ℕ → ℝ;  s : ℕ → ℝ;  r0 r1 r2 x0 x1 x2 h : ℝ;  f : ℕ → ℝ
  --> ⊢ h + Numerics.spi * (f 0 - f 1 - f 2 - f 3 - f 4 + f 5) = 3 / 2 * (sm A B C D E F * GM mm).trace - elo + Numerics.spi * ∑ a, ch a * (2 / √(sv (Bm i) (sm A B C D E F) a))
  have Y (a : Fin 6) (k : Fin 3) : y a k = (sm A B C D E F *ᵥ (Bm i *ᵥ W a)) k := by
    rw [DU]; /-> ⊢ y ↑a ↑k = sm A B C D E F k 0 * Numerics.tU i (↑a) 0 + sm A B C D E F k 1 * Numerics.tU i (↑a) 1 + sm A B C D E F k 2 * Numerics.tU i (↑a) 2 -/ fin_cases a <;> fin_cases k <;> simp [y, e, sm, Ud] <;> ring
  have S (a : Fin 6) : s a = sv (Bm i) (sm A B C D E F) a := congrArg₂ HSub.hSub (ntb i a) (dotU i a (Y a))
  refine congrArg₂ _ ?_ (congrArg _ (chs fun a => by simp only [f, S]))
  --> ⊢ h = 3 / 2 * (sm A B C D E F * GM mm).trace - elo
  simp [h, x0, x1, x2, r0, r1, r2, Gm, sm, trace_fin_three, g21, Numerics.h32]; /-> ⊢ 1.5 * (A * g0 + g3 * (A + B + C) + (D * g1 + g3 * (B + D + E)) + (F * g1 + g3 * (C + E + F))) = 3 / 2 * (A * (g0 + g3) + (B * g3 + C * g3) + (B * g3 + (D * (g1 + g3) + E * g3)) + (C * g3 + (E * g3 + F * (g1 + g3)))) -/ ring
set_option maxHeartbeats 1000000 in
lemma nkR (zz i j A B C D E F) (hz : zz = 1 → ∀ a b : Fin 6, a.1 + b.1 = 5 ∧ a.1 * b.1 = 0 → (sm A B C D E F *ᵥ (Bm i *ᵥ W a)) ⬝ᵥ (Bm j *ᵥ W b) = 0) (p : (Bm i).PosDef) (q : (Bm j).PosDef) (d : (sm A B C D E F).PosSemidef) (s1 : ∀ a, 0 < sv (Bm i) (sm A B C D E F) a) (s2 : ∀ a, 0 < sv (Bm j) (sm A B C D E F) a) : Numerics.kR zz i j A B C D E F = pR (GM mm) elo (Bm i) (Bm j) (sm A B C D E F) := by
  rw [(pR_eq p q s1 s2 _ _).resolve_right (not_not.2 d)]; unfold Numerics.kR
  extract_lets e y s e' y' s' r0 r1 r2 x0 x1 x2 x3 x4 x5 x6 x7 x8 h h2 qa qb g f
  --> e y : ℕ → ℕ → ℝ;  s : ℕ → ℝ;  e' y' : ℕ → ℕ → ℝ;  s' : ℕ → ℝ
  --> r0 r1 r2 x0 x1 x2 x3 x4 x5 x6 x7 x8 h h2 : ℝ;  qa qb g : ℕ → ℕ → ℝ;  f : ℕ → ℝ  ⊢ (long)
  have Y (a : Fin 6) (k : Fin 3) : y a k = (sm A B C D E F *ᵥ (Bm i *ᵥ W a)) k := by
    rw [DU]; fin_cases a <;> fin_cases k <;> simp [y, e, sm, Ud] <;> ring
  have Y' (a : Fin 6) (k : Fin 3) : y' a k = (sm A B C D E F *ᵥ (Bm j *ᵥ W a)) k := by
    rw [DU]; /-> ⊢ y' ↑a ↑k = sm A B C D E F k 0 * Numerics.tU j (↑a) 0 + sm A B C D E F k 1 * Numerics.tU j (↑a) 1 + sm A B C D E F k 2 * Numerics.tU j (↑a) 2 -/ fin_cases a <;> fin_cases k <;> simp [y', e', sm, Ud] <;> ring
  have S (a : Fin 6) : s a = sv (Bm i) (sm A B C D E F) a := congrArg₂ HSub.hSub (ntb i a) (dotU i a (Y a))
  have S' (a : Fin 6) : s' a = sv (Bm j) (sm A B C D E F) a := congrArg₂ HSub.hSub (ntb j a) (dotU j a (Y' a))
  have H : 3/2 * (sm A B C D E F * GM mm).trace - elo = h := by
    simp [h, x0, x4, x8, r0, r1, r2, Gm, sm, trace_fin_three, g21, Numerics.h32]; /-> ⊢ 3 / 2 * (A * (g0 + g3) + (B * g3 + C * g3) + (B * g3 + (D * (g1 + g3) + E * g3)) + (C * g3 + (E * g3 + F * (g1 + g3)))) = 1.5 * (A * g0 + g3 * (A + B + C) + (D * g1 + g3 * (B + D + E)) + (F * g1 + g3 * (C + E + F))) -/ ring
  rw [H]
  refine congrArg₂ _ (congrArg₂ _ (sq h).symm ?_) (congrArg _ (chs fun a => congrArg₂ _ ?_ (congrArg _ (chs (f := g a) fun b => ?_))))
  --> ⊢ Numerics.h32 * (x0 * x0 + x4 * x4 + x8 * x8 + 2 * (x1 * x3 + x2 * x6 + x5 * x7)) = 3 / 2 * (sm A B C D E F * GM mm * (sm A B C D E F * GM mm)).trace
  · simp [x0, x1, x2, x3, x4, x5, x6, x7, x8, r0, r1, r2, Gm, sm, trace_fin_three, g21, Numerics.h32]; ring
  --> a : Fin 6
  --> ⊢ (h2 + Numerics.gq (y (↑a) 0) (y (↑a) 1) (y (↑a) 2) / s ↑a) / √(s ↑a) + (h2 + Numerics.gq (y' (↑a) 0) (y' (↑a) 1) (y' (↑a) 2) / s' ↑a) / √(s' ↑a) = xv (GM mm) h (Bm i) (sm A B C D E F) a + xv (GM mm) h (Bm j) (sm A B C D E F) a
  · rw [ngq (Y a), ngq (Y' a), S, S']; /-> ⊢ (h2 + bf (GM mm) (sm A B C D E F *ᵥ Bm i *ᵥ W a) (sm A B C D E F *ᵥ Bm i *ᵥ W a) / sv (Bm i) (sm A B C D E F) a) / √(sv (Bm i) (sm A B C D E F) a) + (h2 + bf (GM mm) (sm A B C D E F *ᵥ Bm j *ᵥ W a) (sm A B C D E F *ᵥ Bm j *ᵥ W a) / sv (Bm j) (sm A B C D E F) a) / √(sv (Bm j) (sm A B C D E F) a) = … -/ rfl
  --> a b : Fin 6
  --> ⊢ g ↑a ↑b = Numerics.asq (sm A B C D E F *ᵥ Bm i *ᵥ W a ⬝ᵥ Bm j *ᵥ W b) (sv (Bm i) (sm A B C D E F) a * sv (Bm j) (sm A B C D E F) b)
  · refine congrArg₂ Numerics.asq ?_ (by rw [S, S'])
    --> ⊢ (if zz = 1 ∧ ↑a + ↑b = 5 ∧ ↑a * ↑b = 0 then 0.0 else if ↑a < 3 then qb ↑a ↑b else qb (↑a / 5) ↑b - qb (↑a / 2) ↑b) = sm A B C D E F *ᵥ Bm i *ᵥ W a ⬝ᵥ Bm j *ᵥ W b
    refine ite_eq_iff'.2 ⟨fun k => by rw [hz k.1 a b k.2]; try norm_num, fun k => ?_⟩
    --> k : ¬(zz = 1 ∧ ↑a + ↑b = 5 ∧ ↑a * ↑b = 0)
    --> ⊢ (if ↑a < 3 then qb ↑a ↑b else qb (↑a / 5) ↑b - qb (↑a / 2) ↑b) = sm A B C D E F *ᵥ Bm i *ᵥ W a ⬝ᵥ Bm j *ᵥ W b
    clear k
    rw [← dotU j b (Y a)]
    --> ⊢ … = y (↑a) 0 * Numerics.tU j (↑b) 0 + y (↑a) 1 * Numerics.tU j (↑b) 1 + y (↑a) 2 * Numerics.tU j (↑b) 2
    have hq (a : ℕ) : qb a b = y a 0 * Numerics.tU j b 0 + y a 1 * Numerics.tU j b 1 + y a 2 * Numerics.tU j b 2 := by
      fin_cases b <;> simp [qb, qa, Ud] <;> ring
    simp only [hq]
    --> ⊢ (if ↑a < 3 then … else y (↑a / 5) 0 * Numerics.tU j (↑b) 0 + y (↑a / 5) 1 * Numerics.tU j (↑b) 1 + y (↑a / 5) 2 * Numerics.tU j (↑b) 2 - (y (↑a / 2) 0 * Numerics.tU j (↑b) 0 + y (↑a / 2) 1 * Numerics.tU j (↑b) 1 + y (↑a / 2) 2 * Numerics.tU j (↑b) 2)) = y (↑a) 0 * Numerics.tU j (↑b) 0 + y (↑a) 1 * Numerics.tU j (↑b) 1 + y (↑a) 2 * Numerics.tU j (↑b) 2
    fin_cases a <;> simp [y] <;> ring
lemma sm_eq {C : M3} (h : C.PosSemidef) : sm (C 0 0) (C 0 1) (C 0 2) (C 1 1) (C 1 2) (C 2 2) = C := by
  ext a b; /-> a b : Fin 3  ⊢ sm (C 0 0) (C 0 1) (C 0 2) (C 1 1) (C 1 2) (C 2 2) a b = C a b -/ fin_cases a <;> fin_cases b <;> first | rfl | exact sy h _ _
lemma ndet {C : M3} (h : C.PosSemidef) : Numerics.det3 (C 0 0) (C 0 1) (C 0 2) (C 1 1) (C 1 2) (C 2 2) = C.det := by
  rw [det_fin_three, Numerics.det3, sy h 1 0, sy h 2 0, sy h 2 1]; /-> ⊢ C 0 0 * (C 1 1 * C 2 2 - C 1 2 * C 1 2) + C 0 1 * (C 0 2 * C 1 2 - C 0 1 * C 2 2) + C 0 2 * (C 0 1 * C 1 2 - C 0 2 * C 1 1) = C 0 0 * C 1 1 * C 2 2 - C 0 0 * C 1 2 * C 1 2 - C 0 1 * C 0 1 * C 2 2 + C 0 1 * C 1 2 * C 0 2 + C 0 2 * C 0 1 * C 1 2 - C 0 2 * C 1 1 * C 0 2 -/ ring
lemma nJ {C : M3} (h : C.PosDef) : J C = c0 * (1 / C.det * √(1 / C.det)) := by
  rw [J, pow_succ, sq_sqrt h.det_pos.le, one_div, sqrt_inv]; /-> ⊢ c0 / (det C * √(det C)) = c0 * ((det C)⁻¹ * (√(det C))⁻¹) -/ ring
lemma ninv {C : M3} (h : C.PosDef) (k : ℝ → ℝ → ℝ → ℝ → ℝ → ℝ → ℝ) (y) (e : y = 1 / Numerics.det3 (C 0 0) (C 0 1) (C 0 2) (C 1 1) (C 1 2) (C 2 2)) :
    J C * k (C⁻¹ 0 0) (C⁻¹ 0 1) (C⁻¹ 0 2) (C⁻¹ 1 1) (C⁻¹ 1 2) (C⁻¹ 2 2) = c0 * (y * √y * k ((C 1 1 * C 2 2 - C 1 2 * C 1 2) * y) ((C 0 2 * C 1 2 - C 0 1 * C 2 2) * y) ((C 0 1 * C 1 2 - C 0 2 * C 1 1) * y) ((C 0 0 * C 2 2 - C 0 2 * C 0 2) * y) ((C 0 1 * C 0 2 - C 0 0 * C 1 2) * y) ((C 0 0 * C 1 1 - C 0 1 * C 0 1) * y)) := by
  have s := h.posSemidef
  --> s : PosSemidef C
  rw [nJ h, e, ndet s, mul_assoc c0]; /-> ⊢ c0 * (1 / det C * √(1 / det C) * …) = c0 * (1 / det C * √(1 / det C) * k ((C 1 1 * C 2 2 - C 1 2 * C 1 2) * (1 / det C)) ((C 0 2 * C 1 2 - C 0 1 * C 2 2) * (1 / det C)) ((C 0 1 * C 1 2 - C 0 2 * C 1 1) * (1 / det C)) ((C 0 0 * C 2 2 - C 0 2 * C 0 2) * (1 / det C)) ((C 0 1 * C 0 2 - C 0 0 * C 1 2) * (1 / det C)) ((C 0 0 * C 1 1 - C 0 1 * C 0 1) * (1 / det C))) -/ congr 3 <;> simp [Matrix.inv_def, adjugate_fin_three, sy s 1 0, sy s 2 0, sy s 2 1] <;> ring
lemma neH {i j} (p : (Bm i).PosDef) (q : (Bm j).PosDef) : HI volume (fun x => Res (GM mm) elo (Bm i) x * ga (Bm j) x * 1) (c0 * eH i j) := by
  refine (I_H (GM_psd mm0) elo p q).cg (by simp) (.trans ?_ (ninv (p.add q) (Numerics.kH i j) _ rfl))
  --> ⊢ J (Bm i + Bm j) * pH (GM mm) elo (Bm i) (Bm i + Bm j)⁻¹ = J (Bm i + Bm j) * Numerics.kH i j ((Bm i + Bm j)⁻¹ 0 0) ((Bm i + Bm j)⁻¹ 0 1) ((Bm i + Bm j)⁻¹ 0 2) ((Bm i + Bm j)⁻¹ 1 1) ((Bm i + Bm j)⁻¹ 1 2) ((Bm i + Bm j)⁻¹ 2 2)
  rw [nkH _ _ _ _ _ _ _ _ p, sm_eq (p.add q).inv.posSemidef]
lemma neS {i j} (p : (Bm i).PosDef) (q : (Bm j).PosDef) : HI volume (fun x => ga (Bm i) x * ga (Bm j) x * 1) (c0 * eS i j) := by
  refine (ga_hi (p.add q)).cg (by simp [ga_add]) ?_
  --> ⊢ J (Bm i + Bm j) = c0 * eS i j
  rw [nJ (p.add q), ← ndet (p.add q).posSemidef]; /-> ⊢ c0 * (1 / Numerics.det3 ((Bm i + Bm j) 0 0) ((Bm i + Bm j) 0 1) ((Bm i + Bm j) 0 2) ((Bm i + Bm j) 1 1) ((Bm i + Bm j) 1 2) ((Bm i + Bm j) 2 2) * √(1 / Numerics.det3 ((Bm i + Bm j) 0 0) ((Bm i + Bm j) 0 1) ((Bm i + Bm j) 0 2) ((Bm i + Bm j) 1 1) ((Bm i + Bm j) 1 2) ((Bm i + Bm j) 2 2))) = c0 * eS i j -/ rfl
def sw (B : M3) : M3 := of fun a b => B (![0,2,1] a) (![0,2,1] b)
lemma Bm_sw (i) : sw (Bm (2*i)) = Bm (2*i+1) ∧ sw (Bm (2*i+1)) = Bm (2*i) := by
  have : (2*i+1)/2 = i := by omega
  constructor <;> ext a b <;> fin_cases a <;> fin_cases b <;> simp [sw, Bm, Numerics.tB, this]
lemma Bm_psd (i) : (Bm i).PosSemidef := by
  convert posSemidef_conjTranspose_mul_self (of fun k a : Fin 3 => Numerics.tK (i/2) k (a.1 * (1 + i % 2) % 3)) using 1
  --> ⊢ Bm i = (of fun k a => Numerics.tK (i / 2) (↑k) (↑a * (1 + i % 2) % 3))ᴴ * of fun k a => Numerics.tK (i / 2) (↑k) (↑a * (1 + i % 2) % 3)
  ext a b; /-> a b : Fin 3  ⊢ Bm i a b = (… * …) a b -/ simp [Bm, Numerics.tB, Finset.sum_range, mul_apply]
lemma qz (i j : ℕ) (t : ℝ) (h : j = i + 1 ∧ i % 2 = 0 ∧ t = 0) (a b : Fin 6) (k : a.1 + b.1 = 5 ∧ a.1 * b.1 = 0) : ((Bm i + Bm j + t • GM mm)⁻¹ *ᵥ (Bm i *ᵥ W a)) ⬝ᵥ (Bm j *ᵥ W b) = 0 := by
  obtain ⟨rfl, h, rfl⟩ := h
  --> h : i % 2 = 0  ⊢ (Bm i + Bm (i + 1) + 0 • GM mm)⁻¹ *ᵥ Bm i *ᵥ W a ⬝ᵥ Bm (i + 1) *ᵥ W b = 0
  obtain ⟨n, rfl⟩ := Nat.dvd_of_mod_eq_zero h
  --> n : ℕ;  h : 2 * n % 2 = 0
  --> ⊢ (Bm (2 * n) + Bm (2 * n + 1) + 0 • GM mm)⁻¹ *ᵥ Bm (2 * n) *ᵥ W a ⬝ᵥ Bm (2 * n + 1) *ᵥ W b = 0
  rw [← (Bm_sw n).1, zero_smul, add_zero, Matrix.inv_def, smul_mulVec, smul_dotProduct]
  --> ⊢ Ring.inverse (det (Bm (2 * n) + sw (Bm (2 * n)))) • (adjugate (Bm (2 * n) + sw (Bm (2 * n))) *ᵥ Bm (2 * n) *ᵥ W a ⬝ᵥ sw (Bm (2 * n)) *ᵥ W b) = 0
  refine smul_eq_zero_of_right _ ?_
  --> ⊢ adjugate (Bm (2 * n) + sw (Bm (2 * n))) *ᵥ Bm (2 * n) *ᵥ W a ⬝ᵥ sw (Bm (2 * n)) *ᵥ W b = 0
  have s := Bm_psd (2*n)
  --> s : PosSemidef (Bm (2 * n))
  generalize Bm (2*n) = B at s
  --> B : M3;  s : PosSemidef B  ⊢ adjugate (B + sw B) *ᵥ B *ᵥ W a ⬝ᵥ sw B *ᵥ W b = 0
  obtain ⟨rfl, rfl⟩ | ⟨rfl, rfl⟩ : a = 0 ∧ b = 5 ∨ a = 5 ∧ b = 0 := by revert a b; /-> ⊢ ∀ (a b : Fin 6), ↑a + ↑b = 5 ∧ ↑a * ↑b = 0 → a = 0 ∧ b = 5 ∨ a = 5 ∧ b = 0 -/ decide
  --> ⊢ adjugate (B + sw B) *ᵥ B *ᵥ W 0 ⬝ᵥ sw B *ᵥ W 5 = 0
  all_goals simp [adjugate_fin_three, sw, W, mulVec, dotProduct, Fin.sum_univ_three, sy s 1 0, sy s 2 0, sy s 2 1]; ring
def ow (T : ℝ) : ℝ := ∑ k ∈ Finset.range nt, tw k * exp (-tt k * T)
lemma neR {i j} (p : (Bm i).PosDef) (q : (Bm j).PosDef) (t : ∀ k < nt, 0 ≤ tt k) : HI volume (fun x => Res (GM mm) elo (Bm i) x * Res (GM mm) elo (Bm j) x * ow (Q (GM mm) x)) (c0 * eR i j) := by
  simp only [ow, eR, Finset.mul_sum]
  refine HI.sum _ fun k hk => ?_
  --> k : ℕ;  hk : k ∈ Finset.range nt  ⊢ (long)
  have t := t k (Finset.mem_range.1 hk)
  --> t : 0 ≤ tt k  ⊢ (long)
  have g := (GM_psd mm0).smul t
  --> g : (tt k • GM mm).PosSemidef  ⊢ (long)
  have c := (p.add q).add_posSemidef g
  --> c : (Bm i + Bm j + tt k • GM mm).PosDef  ⊢ (long)
  refine ((I_R (GM_psd mm0) elo p q t).mul (tw k)).cg (fun x => by rw [ga_smul]; ring) ?_
  have e := ninv c (Numerics.kR (if j = i + 1 ∧ i % 2 = 0 ∧ tt k = 0 then 1 else 0) i j) _ rfl
  have s := sm_eq c.inv.posSemidef
  --> s : sm ((Bm i + Bm j + tt k • GM mm)⁻¹ 0 0) ((Bm i + Bm j + tt k • GM mm)⁻¹ 0 1) ((Bm i + Bm j + tt k • GM mm)⁻¹ 0 2) ((Bm i + Bm j + tt k • GM mm)⁻¹ 1 1) ((Bm i + Bm j + tt k • GM mm)⁻¹ 1 2) ((Bm i + Bm j + tt k • GM mm)⁻¹ 2 2) = (Bm i + Bm j + tt k • GM mm)⁻¹
  --> ⊢ (long)
  rw [nkR _ _ _ _ _ _ _ _ _ (by rw [s]; exact fun h => qz i j _ (by by_contra n; simp only [if_neg n] at h; omega)) p q (by rw [s]; exact c.inv.posSemidef) (by rw [s]; exact sv_pos p (q.add_posSemidef g) (add_assoc ..)) (by rw [s]; exact sv_pos q (p.add_posSemidef g) (by abel)), s] at e
  have z (a b : Fin 3) : (Bm i + Bm j + tt k • GM mm) a b = Numerics.tB i a b + Numerics.tB j a b + Numerics.tG k a b := by
    refine congrArg (fun x => Numerics.tB i a b + Numerics.tB j a b + tt k * x) ?_
    --> ⊢ GM mm a b = g3 + if ↑a = ↑b then 4 * Numerics.mm ↑a else 0
    fin_cases a <;> fin_cases b <;> simp [Gm, sm, g0, g1, Numerics.mm, add_comm]
  rw [e, mul_left_comm]; simp only [z]; rfl
lemma Q_sx (B x) : Q B (sx x) = Q (sw B) x := by
  refine Finset.sum_congr rfl fun k _ => ?_
  --> k : Fin 3;  x✝ : k ∈ Finset.univ
  --> ⊢ ∑ i, ∑ j, B i j * (sx x).ofLp (i, k) * (sx x).ofLp (j, k) = ∑ i, ∑ j, sw B i j * x.ofLp (i, k) * x.ofLp (j, k)
  simp [sx_ap, sw, Fin.sum_univ_three]; ring
lemma G_sw : sw (GM mm) = GM mm := by rw [Gm]; ext a b; /-> a b : Fin 3  ⊢ sw (sm (g0 + g3) g3 g3 (g1 + g3) g3 (g1 + g3)) a b = sm (g0 + g3) g3 g3 (g1 + g3) g3 (g1 + g3) a b -/ fin_cases a <;> fin_cases b <;> rfl
lemma ga_sx (B x) : ga B (sx x) = ga (sw B) x := by rw [ga, Q_sx, ga]
lemma Res_sx (l B x) : Res (GM mm) l B (sx x) = Res (GM mm) l (sw B) x := by
  rw [Res, Res, ga_sx, Q_sx, G_sw]; congr 2
  --> ⊢ ∑ a, zc B a * K (vv B (W a)) (sx x) = ∑ a, zc (sw B) a * K (vv (sw B) (W a)) x
  refine Fintype.sum_equiv ⟨![0,2,1,4,3,5], ![0,2,1,4,3,5], by decide, by decide⟩ _ _ fun a => ?_
  --> a : Fin (Nat.succ 0).succ.succ.succ.succ.succ
  --> ⊢ zc B a * K (vv B (W a)) (sx x) = zc (sw B) ({ toFun := ![0, 2, 1, 4, 3, 5], invFun := ![0, 2, 1, 4, 3, 5], left_inv := ⋯, right_inv := ⋯ } a) * K (vv (sw B) (W ({ toFun := ![0, 2, 1, 4, 3, 5], invFun := ![0, 2, 1, 4, 3, 5], left_inv := ⋯, right_inv := ⋯ } a))) x
  have b : bf (sw B) (W (![0,2,1,4,3,5] a)) (W (![0,2,1,4,3,5] a)) = bf B (W a) (W a) := by
    fin_cases a <;> simp [bf, sw, W, mulVec, dotProduct, Fin.sum_univ_three]; /-> ⊢ B 2 2 + -B 2 1 + (B 1 1 + -B 1 2) = B 1 1 + -B 1 2 + (B 2 2 + -B 2 1) -/ ring
  have c : ch (![0,2,1,4,3,5] a) = ch a := by fin_cases a <;> rfl
  have d : Q (oo (sw B *ᵥ W (![0,2,1,4,3,5] a))) x = Q (oo (B *ᵥ W a)) (sx x) := by
    rw [Q_oo, Q_oo]; refine Finset.sum_congr rfl fun k _ => ?_
    --> k : Fin 3;  x✝ : k ∈ Finset.univ
    --> ⊢ (∑ i, (sw B *ᵥ W (![0, 2, 1, 4, 3, 5] a)) i * x.ofLp (i, k)) ^ 2 = (∑ i, (B *ᵥ W a) i * (sx x).ofLp (i, k)) ^ 2
    fin_cases a <;> simp [sx_ap, sw, W, mulVec, dotProduct, Fin.sum_univ_three] <;> ring
  simp only [Equiv.coe_fn_mk, zc, K, vv, oo_smul, Q_smul, b, c, d]
def SS (φ : M3 → X → ℝ) (x : X) : ℝ := ∑ i ∈ Finset.range nb, tc i * (φ (Bm (2*i)) x + φ (Bm (2*i+1)) x)
lemma SS_sx {φ : M3 → X → ℝ} (h : ∀ B x, φ B (sx x) = φ (sw B) x) (x) : SS φ (sx x) = SS φ x := by
  simp only [SS, h, Bm_sw]; /-> ⊢ ∑ x_1 ∈ Finset.range nb, tc x_1 * (φ (Bm (2 * x_1 + 1)) x + φ (Bm (2 * x_1)) x) = ∑ i ∈ Finset.range nb, tc i * (φ (Bm (2 * i)) x + φ (Bm (2 * i + 1)) x) -/ exact Finset.sum_congr rfl fun i _ => by ring
lemma HI.sx {f : X → ℝ} {a} (h : HI volume f a) : HI volume (fun x => f (sx x)) a :=
  ⟨(MeasureTheory.integrable_comp S.sx f).2 h.1, (MeasureTheory.integral_comp S.sx f).trans h.2⟩
lemma tri (c : ℕ → ℝ) (e : ℕ → ℕ → ℝ) (n) (h : ∀ i < n, ∀ j < n, e i j = e j i) : ∑ i ∈ Finset.range n, c i * ∑ j ∈ Finset.range n, c j * e i j = ∑ i ∈ Finset.range n, c i * ∑ j ∈ Finset.range (i+1), (if j < i then 2.0 else 1.0) * (c j * e i j) := by
  rw [show (2.0:ℝ) = 2 by norm_num, show (1.0:ℝ) = 1 by norm_num]
  --> ⊢ … = ∑ i ∈ Finset.range n, c i * ∑ j ∈ Finset.range (i + 1), (if j < i then 2 else 1) * (c j * e i j)
  induction n with
  --> h : ∀ i < 0, ∀ j < 0, e i j = e j i
  --> ⊢ ∑ i ∈ Finset.range 0, c i * ∑ j ∈ Finset.range 0, c j * e i j = ∑ i ∈ Finset.range 0, …
  | zero => simp
  | succ n ih =>
    --> ih : (∀ i < n, ∀ j < n, e i j = e j i) → ∑ i ∈ Finset.range n, c i * ∑ j ∈ Finset.range n, c j * e i j = ∑ i ∈ Finset.range n, c i * ∑ j ∈ Finset.range (i + 1), (if j < i then 2 else 1) * (c j * e i j)
    --> h : ∀ i < n + 1, ∀ j < n + 1, e i j = e j i
    --> ⊢ ∑ i ∈ Finset.range (n + 1), c i * ∑ j ∈ Finset.range (n + 1), c j * e i j = ∑ i ∈ Finset.range (n + 1), …
    conv_rhs => rw [Finset.sum_range_succ, ← ih fun i a j b => h i (by omega) j (by omega)]
    --> ⊢ … = ∑ i ∈ Finset.range n, c i * ∑ j ∈ Finset.range n, c j * e i j + c n * ∑ j ∈ Finset.range (n + 1), (if j < n then 2 else 1) * (c j * e n j)
    have : c n * ∑ j ∈ Finset.range n, (if j < n then 2 else 1) * (c j * e n j) = ∑ j ∈ Finset.range n, c j * (c n * e j n) + c n * ∑ j ∈ Finset.range n, c j * e n j := by
      simp only [Finset.mul_sum, ← Finset.sum_add_distrib]; refine Finset.sum_congr rfl fun j k => ?_
      --> j : ℕ;  k : j ∈ Finset.range n
      --> ⊢ c n * ((if j < n then 2 else 1) * (c j * e n j)) = c j * (c n * e j n) + c n * (c j * e n j)
      rw [Finset.mem_range] at k; rw [if_pos k, h j (by omega) n (by omega)]; /-> k : j < n  ⊢ c n * (2 * (c j * e n j)) = c j * (c n * e n j) + c n * (c j * e n j) -/ ring
    simp only [Finset.sum_range_succ, mul_add, Finset.sum_add_distrib, this, lt_irrefl, if_false]; /-> ⊢ ∑ x ∈ Finset.range n, c x * ∑ j ∈ Finset.range n, c j * e x j + c n * ∑ j ∈ Finset.range n, c j * e n j + (∑ x ∈ Finset.range n, c x * (c n * e x n) + c n * (c n * e n n)) = ∑ x ∈ Finset.range n, c x * ∑ j ∈ Finset.range n, c j * e x j + (∑ x ∈ Finset.range n, c x * (c n * e x n) + c n * ∑ j ∈ Finset.range n, c j * e n j + c n * (1 * (c n * e n n))) -/ ring
section
variable {φ ψ : M3 → X → ℝ} {o : X → ℝ} {e : ℕ → ℕ → ℝ}
lemma pair (a : ∀ B x, φ B (sx x) = φ (sw B) x) (b : ∀ B x, ψ B (sx x) = ψ (sw B) x) (c : ∀ x, o (sx x) = o x) (h : ∀ i < 2*nb, ∀ j < 2*nb, HI volume (fun x => φ (Bm i) x * ψ (Bm j) x * o x) (c0 * e i j)) {i j} (p : i < nb) (q : j < nb) : HI volume (fun x => (φ (Bm (2*i)) x + φ (Bm (2*i+1)) x) * (ψ (Bm (2*j)) x + ψ (Bm (2*j+1)) x) * o x) (2 * c0 * (e (2*i) (2*j) + e (2*i) (2*j+1))) := by
  have := (h (2*i) (by omega) (2*j) (by omega)).add (h (2*i) (by omega) (2*j+1) (by omega))
  --> this : HI volume (fun x => φ (Bm (2 * i)) x * ψ (Bm (2 * j)) x * o x + φ (Bm (2 * i)) x * ψ (Bm (2 * j + 1)) x * o x) (c0 * e (2 * i) (2 * j) + c0 * e (2 * i) (2 * j + 1))
  exact (this.add this.sx).cg (fun x => by simp only [a, b, c, Bm_sw]; ring) (by ring)
lemma dbl (a : ∀ B x, φ B (sx x) = φ (sw B) x) (b : ∀ B x, ψ B (sx x) = ψ (sw B) x) (c : ∀ x, o (sx x) = o x) (h : ∀ i < 2*nb, ∀ j < 2*nb, HI volume (fun x => φ (Bm i) x * ψ (Bm j) x * o x) (c0 * e i j)) : HI volume (fun x => SS φ x * SS ψ x * o x) (2 * c0 * ∑ i ∈ Finset.range nb, tc i * ∑ j ∈ Finset.range nb, tc j * (e (2*i) (2*j) + e (2*i) (2*j+1))) := by
  refine (HI.sum (Finset.range nb) fun i p => HI.sum (Finset.range nb) fun j q => (pair a b c h (Finset.mem_range.1 p) (Finset.mem_range.1 q)).mul (tc i * tc j)).cg (fun x => ?_) ?_
  --> x : X
  --> ⊢ ∑ i ∈ Finset.range nb, ∑ i_1 ∈ Finset.range nb, tc i * tc i_1 * ((φ (Bm (2 * i)) x + φ (Bm (2 * i + 1)) x) * (ψ (Bm (2 * i_1)) x + ψ (Bm (2 * i_1 + 1)) x) * o x) = SS φ x * SS ψ x * o x
  · rw [SS, SS, Finset.sum_mul_sum]; simp only [Finset.sum_mul]; /-> ⊢ … = ∑ x_1 ∈ Finset.range nb, ∑ i ∈ Finset.range nb, tc x_1 * (φ (Bm (2 * x_1)) x + φ (Bm (2 * x_1 + 1)) x) * (tc i * (ψ (Bm (2 * i)) x + ψ (Bm (2 * i + 1)) x)) * o x -/ exact Finset.sum_congr rfl fun i _ => Finset.sum_congr rfl fun j _ => by ring
  --> ⊢ ∑ i ∈ Finset.range nb, ∑ i_1 ∈ Finset.range nb, tc i * tc i_1 * (2 * c0 * (e (2 * i) (2 * i_1) + e (2 * i) (2 * i_1 + 1))) = 2 * c0 * …
  · simp only [Finset.mul_sum]; /-> ⊢ … = ∑ x ∈ Finset.range nb, ∑ i ∈ Finset.range nb, 2 * c0 * (tc x * (tc i * (e (2 * x) (2 * i) + e (2 * x) (2 * i + 1)))) -/ exact Finset.sum_congr rfl fun i _ => Finset.sum_congr rfl fun j _ => by ring
lemma dbl2 (a : ∀ B x, φ B (sx x) = φ (sw B) x) (c : ∀ x, o (sx x) = o x) (h : ∀ i < 2*nb, ∀ j < 2*nb, HI volume (fun x => φ (Bm i) x * φ (Bm j) x * o x) (c0 * e i j)) : HI volume (fun x => SS φ x * SS φ x * o x) (2 * c0 * ∑ i ∈ Finset.range nb, tc i * ∑ j ∈ Finset.range (i+1), (if j < i then 2.0 else 1.0) * (tc j * (e (2*i) (2*j) + e (2*i) (2*j+1)))) := by
  refine (dbl a a c h).cg (fun _ => rfl) (congrArg _ (tri _ _ _ fun i p j q => ?_))
  --> i : ℕ;  p : i < nb;  j : ℕ;  q : j < nb
  --> ⊢ e (2 * i) (2 * j) + e (2 * i) (2 * j + 1) = e (2 * j) (2 * i) + e (2 * j) (2 * i + 1)
  exact mul_left_cancel₀ (mul_pos two_pos c0_pos).ne' ((pair a a c h p q).2.symm.trans ((pair a a c h q p).cg (fun x => by ring) rfl).2)
end
lemma ow_ok {ε κ : ℝ} {g : ℕ → ℝ} {n} (e : 0 < ε) (k : 0 < κ) (n0 : 0 < nt) (t0 : tt 0 = 0) (z : g 0 = 0) (tl : 1 ≤ tw 0 * (ε * g n + κ)) (p : ∀ k < nt, 0 ≤ tt k ∧ 0 ≤ tw k) (h : ∀ j < n, 1 ≤ ow (g (j+1)) * (ε * g j + κ)) {T} (hT : 0 ≤ T) : 1 ≤ ow T * (ε * T + κ) := by
  have w : tw 0 ≤ ow T := by
    refine le_trans (by simp [t0]) (Finset.single_le_sum (f := fun k => tw k * exp (-tt k * T)) (fun k hk => mul_nonneg (p k (Finset.mem_range.1 hk)).2 (exp_pos _).le) (Finset.mem_range.2 n0))
  have w0 := (p 0 n0).2
  --> w0 : 0 ≤ tw 0
  by_contra c
  --> c : ¬1 ≤ ow T * (ε * T + κ)  ⊢ False
  have : ∀ j ≤ n, g j ≤ T := by
    intro j; induction j with
    --> ⊢ 0 ≤ n → g 0 ≤ T
    | zero => simpa [z]
    | succ j ih =>
      --> j : ℕ;  ih : j ≤ n → g j ≤ T  ⊢ j + 1 ≤ n → g (j + 1) ≤ T
      intro hj; by_contra! d
      --> hj : j + 1 ≤ n;  d : T < g (j + 1)  ⊢ False
      have i := ih (by omega)
      --> i : g j ≤ T
      have o0 : 0 ≤ ow (g (j+1)) := Finset.sum_nonneg fun k hk => mul_nonneg (p k (Finset.mem_range.1 hk)).2 (exp_pos _).le
      have o1 : ow (g (j+1)) ≤ ow T := Finset.sum_le_sum fun k hk => by
        --> k : ℕ;  hk : k ∈ Finset.range nt  ⊢ tw k * rexp (-tt k * g (j + 1)) ≤ tw k * rexp (-tt k * T)
        obtain ⟨a, b⟩ := p k (Finset.mem_range.1 hk)
        --> a : 0 ≤ tt k;  b : 0 ≤ tw k
        exact mul_le_mul_of_nonneg_left (exp_le_exp.2 (by nlinarith)) b
      exact c ((h j hj).trans (mul_le_mul_of_nonneg o1 (by gcongr) o0 (by positivity)))
  have i := this n le_rfl
  --> i : g n ≤ T
  exact c (tl.trans (mul_le_mul_of_nonneg w (by gcongr) w0 (by positivity)))
theorem fin (F : Facts) : Claim elo ∧ ¬ Claim eup := by
  have : F0 := ⟨F⟩
  obtain ⟨-, -, -, -, -, -, -, -, -, hd, ⟨s0, e0, k0, n0, t0, z, tl⟩, hp, hg, ⟨f1, f2, f3⟩, -⟩ := F
  --> hd : ∀ i < 2 * nb, 0 < Numerics.det3 (Numerics.tB i 0 0) (Numerics.tB i 0 1) (Numerics.tB i 0 2) (Numerics.tB i 1 1) (Numerics.tB i 1 2) (Numerics.tB i 2 2)
  --> s0 : 0 < Numerics.sig;  e0 : 0 < Numerics.eps;  k0 : 0 < Numerics.kap;  n0 : 0 < nt;  t0 : tt 0 = 0
  --> z : Numerics.gr 0 = 0;  tl : 1 ≤ tw 0 * (Numerics.eps * Numerics.gr Numerics.ng + Numerics.kap)
  --> hp : ∀ k < nt, 0 ≤ tt k ∧ 0 ≤ tw k
  --> hg : ∀ j < Numerics.ng, 1 ≤ (∑ k ∈ Finset.range nt, tw k * rexp (-tt k * Numerics.gr (j + 1))) * (Numerics.eps * Numerics.gr j + Numerics.kap)
  --> f1 : Numerics.sH < Numerics.kap * Numerics.sS;  f2 : Numerics.sR ≤ Numerics.sH
  --> f3 : Numerics.sH < (eup - elo) * Numerics.sS
  have P (i) (h : i < 2*nb) : (Bm i).PosDef := (Bm_psd i).posDef_iff_isUnit.2 ((isUnit_iff_isUnit_det _).2 (by rw [← ndet (Bm_psd i)]; /-> i : ℕ;  h : i < 2 * nb  ⊢ IsUnit (Numerics.det3 (Bm i 0 0) (Bm i 0 1) (Bm i 0 2) (Bm i 1 1) (Bm i 1 2) (Bm i 2 2)) -/ exact (hd i h).ne'.isUnit))
  choose! g _ tr using fun i h => ga_tr mm elo (P i h)
  --> g : ℕ → SW;  h✝ : ∀ i < 2 * nb, ∀ (x : X), (g i) x = (J (Bm i)⁻¹)⁻¹ * ga (Bm i)⁻¹ x
  --> tr : ∀ i < 2 * nb, Tr mm elo (g i) (ga (Bm i)) (Res (GM mm) elo (Bm i))
  obtain ⟨f, T⟩ : ∃ f, Tr mm elo f (SS ga) (SS (Res (GM mm) elo)) := ⟨_, Tr.sum (Finset.range nb) tc fun i h => (tr (2*i) (by simp at h; omega)).add (tr (2*i+1) (by simp at h; /-> i : ℕ;  h : i < nb  ⊢ 2 * i + 1 < 2 * nb -/ omega))⟩
  have hs : HI volume (fun x => SS ga x * SS ga x) (2 * c0 * Numerics.sS) := (dbl2 (o := fun _ => 1) ga_sx (fun _ => rfl) fun i a j b => neS (P i a) (P j b)).cg (fun _ => mul_one _) rfl
  have ha : HI volume (fun x => SS (Res (GM mm) elo) x * SS ga x) (2 * c0 * Numerics.sH) := (dbl (o := fun _ => 1) (Res_sx elo) ga_sx (fun _ => rfl) fun i a j b => neH (P i a) (P j b)).cg (fun _ => mul_one _) rfl
  have hb : HI volume _ (2 * c0 * Numerics.sR) := dbl2 (o := fun x => ow (Q (GM mm) x)) (Res_sx elo) (fun x => by simp only [Q_sx, G_sw]) fun i a j b => neR (P i a) (P j b) fun k h => (hp k h).1
  --> hb : HI volume (fun x => SS (Res (GM mm) elo) x * SS (Res (GM mm) elo) x * ow (Q (GM mm) x)) (2 * c0 * Numerics.sR)
  have c := mul_pos two_pos c0_pos
  --> c : 0 < 2 * c0
  have p9 : 0 < π^9 := by positivity
  obtain ⟨L, gap⟩ := gapF s0
  --> L : SW →ₗ[ℝ] ℝ
  --> gap : ∀ (w : SW), Ev ⇑w → VI ⇑w → L w = 0 → 0 ≤ En (fun i => ka i / Numerics.sig) (Numerics.sig * Numerics.rho) ⇑w
  rw [show (fun i => ka i / Numerics.sig) = fun i => (1 - Numerics.eps) * mm i from funext fun i => by rw [ka, Numerics.eps]; ring] at gap
  --> gap : ∀ (w : SW), Ev ⇑w → VI ⇑w → L w = 0 → 0 ≤ En (fun i => (1 - Numerics.eps) * mm i) (Numerics.sig * Numerics.rho) ⇑w
  refine claims (temple T mm0 e0.le (sub_pos.1 k0) L gap (fun p => ow_ok e0 k0 n0 t0 z tl hp hg (Q_nn (GM_psd mm0) p)) ha hb hs (mul_le_mul_of_nonneg_left f2 c.le) ((mul_lt_mul_of_pos_left f1 c).trans_eq (mul_left_comm ..))) f T.vi (fun x => ?_) ?_
  --> x : X  ⊢ f (sx x) = f x
  · have I := Ft_inv f T.ev
    --> I : HF (Ft ⇑f) fun x => π ^ 9 * f x
    rw [T.fe] at I
    --> I : HF (SS ga) fun x => π ^ 9 * f x
    refine mul_left_cancel₀ p9.ne' (((I (sx x)).sx.cg (fun y => ?_) rfl).2.symm.trans (I x).2)
    --> y : X  ⊢ cos (2 * ip (sx x) (sx y)) * SS ga (sx y) = cos (2 * ip x y) * SS ga y
    simp only [SS_sx ga_sx, ip_eq, sx.inner_map_map]
  --> ⊢ En mm eup ⇑f < 0
  · have a := T.cross f T.ev
    --> a : HI volume (fun p => SS (Res (GM mm) elo) p * Ft (⇑f) p) (π ^ 9 * ((∫ (x : X), kin mm (⇑f) (⇑f) x) + ∫ (x : X), (V x - elo) * f x * f x))
    have b := pars T.ft f T.ev
    --> b : HI volume (fun p => SS ga p * Ft (⇑f) p) (π ^ 9 * ∫ (x : X), f x * f x)
    rw [T.fe] at a b
    --> a : HI volume (fun p => SS (Res (GM mm) elo) p * SS ga p) …
    --> b : HI volume (fun p => SS ga p * SS ga p) (π ^ 9 * ∫ (x : X), f x * f x)
    have a : π^9 * En mm elo f = _ := a.2.symm.trans ha.2
    --> a : π ^ 9 * En mm elo ⇑f = 2 * c0 * Numerics.sH
    have b := b.2.symm.trans hs.2
    --> b : π ^ 9 * ∫ (x : X), f x * f x = 2 * c0 * Numerics.sS
    have e := En_sh mm elo eup 1 f T.vi
    --> e : En (fun i => 1 * mm i) eup ⇑f = (En mm elo ⇑f + (1 - 1) * ∫ (x : X), kin mm (⇑f) (⇑f) x) + (elo - eup) * ∫ (x : X), f x * f x
    simp only [one_mul, sub_self, zero_mul, add_zero] at e
    --> e : En (fun i => mm i) eup ⇑f = En mm elo ⇑f + (elo - eup) * ∫ (x : X), f x * f x
    refine neg_of_mul_neg_right ?_ p9.le
    --> ⊢ π ^ 9 * En mm eup ⇑f < 0
    rw [e, mul_add, a, mul_left_comm, b]
    --> ⊢ 2 * c0 * Numerics.sH + (elo - eup) * (2 * c0 * Numerics.sS) < 0
    linarith [mul_lt_mul_of_pos_left f3 c]
end S
end
theorem main : Facts → Claim (-539.214337536534) ∧ ¬Claim (-539.214194124371) := by
  intro F; have h := S.fin F; /-> F : Facts;  h : Claim Numerics.elo ∧ ¬Claim Numerics.eup -/ rwa [show Numerics.elo = -539.214337536534 by norm_num [Numerics.elo], show Numerics.eup = -539.214194124371 by norm_num [Numerics.eup]] at h
```
